# C₄H₇BO in a plasma: bounds proved in Lean

## Problem

I want rigorous lower and upper bounds on the ground-state energy of the molecule C₄H₇BO (SMILES B=C(O)C(=C)C) in a plasma, in hartree. Between every two charges, 1/r becomes exp(−μr)/r, as in Debye's theory, with μ = 0.25 per bohr. Otherwise the Hamiltonian is the nonrelativistic Coulomb one, with fixed point nuclei, and the energy includes their repulsion. The Lean file below gives their positions in bohr.

## Result

The exact value is between -556.076 and -216.82. The bounds differ by 61% of the size of the lower one.

## The claim in Lean 4

```lean
import Mathlib

open MeasureTheory

abbrev Space := EuclideanSpace ℝ (Fin 3)

/-- `N` quantum particles: their masses, their potential energy, and a condition on their wave function. -/
structure Particles (N : ℕ) where
  mass : Fin N → ℝ
  potential : (Fin N → Space) → ℝ
  Allowed : ((Fin N → Space) → ℝ) → Prop

def Particles.IsState {N : ℕ} (S : Particles N) (ψ : (Fin N → Space) → ℝ) : Prop :=
  ContDiff ℝ (⊤ : ℕ∞) ψ ∧ HasCompactSupport ψ ∧ S.Allowed ψ ∧ ∫ x, ψ x ^ 2 = 1

noncomputable def kinetic {N : ℕ} (mass : Fin N → ℝ) (ψ : (Fin N → Space) → ℝ)
    (x : Fin N → Space) : ℝ :=
  ∑ i, ∑ k, fderiv ℝ ψ x (Pi.single i (EuclideanSpace.single k 1)) ^ 2 / (2 * mass i)

noncomputable def Particles.energy {N : ℕ} (S : Particles N) (ψ : (Fin N → Space) → ℝ) : ℝ :=
  ∫ x, (kinetic S.mass ψ x + S.potential x * ψ x ^ 2)

noncomputable def Particles.groundEnergy {N : ℕ} (S : Particles N) : ℝ :=
  sInf (S.energy '' {ψ | S.IsState ψ})

/-- The Pauli principle for electrons, of which the first `up` have spin up and the rest spin down. -/
def Pauli {N : ℕ} (up : ℕ) (ψ : (Fin N → Space) → ℝ) : Prop :=
  ∀ i j : Fin N, i ≠ j → (i.val < up ↔ j.val < up) → ∀ x, ψ (x ∘ Equiv.swap i j) = -ψ x

/-- The Coulomb energy of electrons at `x`, among nuclei given as (charge, position). -/
noncomputable def coulomb {N : ℕ} (nuclei : List (ℝ × Space)) (x : Fin N → Space) : ℝ :=
  ∑ i, ((∑ j ∈ Finset.Iio i, 1 / ‖x i - x j‖) - (nuclei.map fun n => n.1 / ‖x i - n.2‖).sum)

/-- The Coulomb repulsion of the nuclei, with each pair counted once. -/
noncomputable def nuclearRepulsion : List (ℝ × Space) → ℝ
  | [] => 0
  | n :: rest => (rest.map fun m => n.1 * m.1 / ‖n.2 - m.2‖).sum + nuclearRepulsion rest

/-- `N` electrons, `up` of them with spin up, among fixed nuclei. -/
noncomputable def molecule (N up : ℕ) (nuclei : List (ℝ × Space)) : Particles N where
  mass _ := 1
  potential x := coulomb nuclei x + nuclearRepulsion nuclei
  Allowed := Pauli up

/-- The same particles, with a further condition on their wave function. -/
def Particles.restrict {N : ℕ} (S : Particles N) (P : ((Fin N → Space) → ℝ) → Prop) : Particles N :=
  { S with Allowed := fun ψ => S.Allowed ψ ∧ P ψ }

/-- The same particles, with `V` added to their potential energy. -/
def Particles.perturb {N : ℕ} (S : Particles N) (V : (Fin N → Space) → ℝ) : Particles N :=
  { S with potential := fun x => S.potential x + V x }

/-- The energy levels, by the min-max principle. They are counted from 0, with multiplicity. -/
noncomputable def Particles.level {N : ℕ} (S : Particles N) (k : ℕ) : ℝ :=
  sInf {E | ∃ ψ : Fin (k + 1) → (Fin N → Space) → ℝ, ∀ c : Fin (k + 1) → ℝ, ∑ a, c a ^ 2 = 1 →
    S.IsState (∑ a, c a • ψ a) ∧ S.energy (∑ a, c a • ψ a) ≤ E}

noncomputable def mean {N : ℕ} (f ψ : (Fin N → Space) → ℝ) : ℝ :=
  ∫ x, f x * ψ x ^ 2

/-- The value of `A` in the ground state, or its least value if there are several: the lower limit of
`A ψ` as the energy of `ψ` tends to the lowest. -/
noncomputable def Particles.groundValue {N : ℕ} (S : Particles N) (A : ((Fin N → Space) → ℝ) → ℝ) : ℝ :=
  sSup {a | ∃ ε > 0, ∀ ψ, S.IsState ψ → S.energy ψ ≤ S.groundEnergy + ε → a ≤ A ψ}

/-- The repulsion of the nuclei, if two unit charges a distance `r` apart have the energy `v r`. -/
noncomputable def screenedRepulsion (v : ℝ → ℝ) : List (ℝ × Space) → ℝ
  | [] => 0
  | n :: rest => (rest.map fun m => n.1 * m.1 * v ‖n.2 - m.2‖).sum + screenedRepulsion v rest

/-- `molecule`, with `v r` in place of every `1 / r`. -/
noncomputable def screened (v : ℝ → ℝ) (N up : ℕ) (nuclei : List (ℝ × Space)) : Particles N where
  mass _ := 1
  potential x := screenedRepulsion v nuclei +
    ∑ i, ((∑ j ∈ Finset.Iio i, v ‖x i - x j‖) - (nuclei.map fun n => n.1 * v ‖x i - n.2‖).sum)
  Allowed := Pauli up

noncomputable def nuclei : List (ℝ × Space) :=
  [(5, !₂[0.004, -3.107, 1.935]), (6, !₂[0, -0.494, 1.455]), (8, !₂[-0.004, 1.461, 3.228]),
   (6, !₂[0.001, 0.404, -1.175]), (6, !₂[0.004, 2.857, -1.725]), (6, !₂[-0.003, -1.609, -3.177]),
   (1, !₂[0.008, -5.244, 2.286]), (1, !₂[0.001, 0.749, 4.897]), (1, !₂[0.004, 4.265, -0.261]),
   (1, !₂[0.005, 3.514, -3.651]), (1, !₂[1.646, -2.826, -2.978]), (1, !₂[-1.682, -2.789, -3.007]),
   (1, !₂[0.022, -0.763, -5.048])]

noncomputable def quantity : ℝ :=
  (screened (fun r => Real.exp (-0.25 * r) / r) 44 22 nuclei).groundEnergy

def Claim (bound : ℝ) : Prop :=
  bound ≤ quantity
```

## Numerical facts

These assertions were checked in ball arithmetic. The proof assumes them, as the proposition `Facts` about exact real numbers, with their definitions in the namespace `Numerics`. A body of `...` stands for an array in the certificate.

```python
bits = 64
def gr(i: Nat) -> Real: ...
def ng() -> Nat: ...
def ha(i: Nat) -> Real: ...
def hc(i: Nat) -> Real: ...
def oc(i: Nat) -> Real: ...
def la(i: Nat) -> Real: ...
def lc(i: Nat) -> Real: ...
def nl() -> Nat: ...
def nf() -> Nat: ...
def fa(i: Nat) -> Real: ...
def fc(i: Nat, j: Nat) -> Real: ...
def sb(i: Nat, j: Nat) -> Real: ...
def sc(i: Nat, j: Nat, k: Nat) -> Real: ...
def ka() -> Real: ...
def ta(i: Nat) -> Real: ...
def rad(i: Nat) -> Real: ...
def ex(i: Nat) -> Real: ...
def ce(i: Nat, j: Nat) -> Real: ...
def bb(i: Nat, j: Nat) -> Real: ...
def ch(i: Nat) -> Real:
    return 5 if i == 0 else 6 if i == 1 else 8 if i == 2 else 6 if i == 3 else 6 if i == 4 else 6 if i == 5 else 1 if i == 6 else 1 if i == 7 else 1 if i == 8 else 1 if i == 9 else 1 if i == 10 else 1 if i == 11 else 1 if i == 12 else 0
def px(i: Nat) -> Real:
    return 0.004 if i == 0 else 0 if i == 1 else -0.004 if i == 2 else 0.001 if i == 3 else 0.004 if i == 4 else -0.003 if i == 5 else 0.008 if i == 6 else 0.001 if i == 7 else 0.004 if i == 8 else 0.005 if i == 9 else 1.646 if i == 10 else -1.682 if i == 11 else 0.022 if i == 12 else 0
def py(i: Nat) -> Real:
    return -3.107 if i == 0 else -0.494 if i == 1 else 1.461 if i == 2 else 0.404 if i == 3 else 2.857 if i == 4 else -1.609 if i == 5 else -5.244 if i == 6 else 0.749 if i == 7 else 4.265 if i == 8 else 3.514 if i == 9 else -2.826 if i == 10 else -2.789 if i == 11 else -0.763 if i == 12 else 0
def pz(i: Nat) -> Real:
    return 1.935 if i == 0 else 1.455 if i == 1 else 3.228 if i == 2 else -1.175 if i == 3 else -1.725 if i == 4 else -3.177 if i == 5 else 2.286 if i == 6 else 4.897 if i == 7 else -0.261 if i == 8 else -3.651 if i == 9 else -2.978 if i == 10 else -3.007 if i == 11 else -5.048 if i == 12 else 0
def zz(A: Real) -> Real:
    return pi/A*sqrt(pi/A)
def hm(A: Real, B: Real) -> Real:
    return A*B/(A+B)
def dd(a: Nat, b: Nat) -> Real:
    return (px(b)-px(a))**2+(py(b)-py(a))**2+(pz(b)-pz(a))**2
def vv(R: Real) -> Real:
    return exp(-0.25*R)/R
def enn() -> Real:
    return sum(ch(a)*ch(b)*vv(sqrt(dd(b,a))) if a<b else 0 for a in range(13) for b in range(13))
def eh(A: Real, i: Nat) -> Real:
    return exp(-A*gr(i)**2)
def el(A: Real, i: Nat) -> Real:
    return eh(A,i+1) if i<ng() else 0
def lo(C: Real, A: Real, i: Nat) -> Real:
    return C*el(A,i) if 0<=C else C*eh(A,i)
def hi(C: Real, A: Real, i: Nat) -> Real:
    return C*eh(A,i) if 0<=C else C*el(A,i)
def vl(i: Nat) -> Real:
    return vv(gr(i+1)) if i<ng() else 0
assert gr(0)==0 and 0<ng() and gr(1)<=0.000001 and 0<=ka()
assert all(0<gr(i+1) for i in range(ng()))
assert all(0<ha(t) for t in range(25))
assert all(0<la(t) and 0<=lc(t) and all(0<sb(t,k) for k in range(6)) for t in range(nl()))
assert all(0<fa(t) for t in range(nf()))
assert all(0<ex(p) for p in range(90))
assert all(0<=ch(a) and all(a==b or rad(a)+rad(b)<=sqrt(dd(a,b)) for b in range(13)) for a in range(13))
assert all(sum(hi(lc(t),la(t),i) for t in range(nl()))<=vl(i)+0.000001 for i in range(ng()+1))
assert all(sum(hi(oc(t),ha(t),i) for t in range(25))<=vl(i)+0.000001 for i in range(ng()+1))
assert all(vv(gr(i+1))<=sum(lo(hc(t),ha(t),i+1) for t in range(25))+0.000001*(1+(1/gr(i+1+1)**2 if i+1<ng() else 0)) for i in range(ng()))
def pc(t: Nat, a: Nat, k: Nat) -> Real:
    return lc(t)*(sc(t,a,k)*zz(sb(t,k)+2*la(t))/zz(4*la(t)))
def fl(a: Nat, i: Nat) -> Real:
    return sum(lo(fc(a,t),fa(t),i) for t in range(nf()))
def fh(a: Nat, i: Nat) -> Real:
    return sum(hi(fc(a,t),fa(t),i) for t in range(nf()))
def mx(H: Real, i: Nat) -> Real:
    return max(gr(i)**2*H,gr(i+1)**2*H)
def wl(a: Nat, i: Nat) -> Real:
    return 0.9988 if i<ng() and gr(i+1)<rad(a) else 0.0001
def b1(a: Nat, i: Nat) -> Real:
    return mx(sum(hi(fc(a,t)*fa(t),fa(t),i) for t in range(nf())),i) if i<ng() else sum(abs(fc(a,t)*fa(t))*(2/fa(t)*eh(fa(t)/2,i)) for t in range(nf()))
def b2(a: Nat, i: Nat) -> Real:
    return gr(i+1)**2*max(-fl(a,i),fh(a,i))**2 if i<ng() else sum(abs(fc(a,t))*(2/fa(t)*eh(fa(t)/2,i)) for t in range(nf()))*max(-fl(a,i),fh(a,i))
assert all(0<=0.4996*(3*fl(a,i)-2*b1(a,i)-b2(a,i)/wl(a,i))+sum(lo(pc(t,a,k),hm(sb(t,k),2*la(t)),i) for t in range(nl()) for k in range(6))-ch(a)*sum(hi(hc(t),ha(t),i) for t in range(25))+ka()*wl(a,i)+ta(a) for i in range(ng()+1) for a in range(13))
def ds(t: Nat) -> Real:
    return sum(sc(t,a,k)*sc(t,b,l)*(zz(sb(t,k)+sb(t,l))*exp(-hm(sb(t,k),sb(t,l))*dd(a,b))) for a in range(13) for k in range(6) for b in range(13) for l in range(6))
def cst() -> Real:
    return sum(lc(t)*(ds(t)/zz(4*la(t))/2+22) for t in range(nl()))
assert -556.076<=show(enn()-cst()-44*(ka()+sum(ta(a) for a in range(13)))-0.004)
def d2(p: Nat, q: Nat) -> Real:
    return sum((ce(q,k)-ce(p,k))**2 for k in range(3))
@table(90,90)
def kk(p: Nat, q: Nat) -> Real:
    return exp(-hm(ex(p),ex(q))*d2(p,q))
@table(90,90,3)
def pp(p: Nat, q: Nat, k: Nat) -> Real:
    return (ex(p)*ce(p,k)+ex(q)*ce(q,k))/(ex(p)+ex(q))
@table(90,90)
def ss(p: Nat, q: Nat) -> Real:
    return kk(p,q)*zz(ex(p)+ex(q))
@table(22,22)
def gg(a: Nat, b: Nat) -> Real:
    return sum(bb(a,p)*bb(b,q)*ss(p,q) for p in range(90) for q in range(90))
@table(22,22)
def ww(a: Nat, c: Nat) -> Real:
    return (1 if c==a else 0)-sum(sum((1 if p==a else 0)*ww(b,q)*gg(p,q) for p in range(22) for q in range(22))/sum(ww(b,p)*ww(b,q)*gg(p,q) for p in range(22) for q in range(22))*ww(b,c) if b<a else 0 for b in range(22))
@table(22)
def nn(a: Nat) -> Real:
    return sum(ww(a,p)*ww(a,q)*gg(p,q) for p in range(22) for q in range(22))
assert all(0<nn(a) for a in range(22))
@table(22,90)
def cc(a: Nat, p: Nat) -> Real:
    return sum(ww(a,b)*bb(b,p) for b in range(22))/sqrt(nn(a))
@table(90,90)
def dm(p: Nat, q: Nat) -> Real:
    return sum(cc(a,p)*cc(a,q) for a in range(22))
def tt(p: Nat, q: Nat, k: Nat) -> Real:
    return 4*ex(p)*ex(q)*ss(p,q)*(1/(2*(ex(p)+ex(q)))+(pp(p,q,k)-ce(p,k))*(pp(p,q,k)-ce(q,k)))
@table(90,90,25)
def mc(p: Nat, q: Nat, t: Nat) -> Real:
    return kk(p,q)*zz(ex(p)+ex(q)+2*ha(t))
@table(90,90,25)
def me(p: Nat, q: Nat, t: Nat) -> Real:
    return hm(ex(p)+ex(q),2*ha(t))
@table(25)
def hz(t: Nat) -> Real:
    return hc(t)/zz(4*ha(t))/2
def eri(p: Nat, q: Nat, r: Nat, s: Nat, D: Real) -> Real:
    return sum(hz(t)*(mc(p,q,t)*mc(r,s,t)*(zz(me(p,q,t)+me(r,s,t))*exp(-hm(me(p,q,t),me(r,s,t))*D))) for t in range(25))
@table(90,90,90,90)
def et(p: Nat, q: Nat, r: Nat, s: Nat) -> Real:
    return eri(p,q,r,s,sum((pp(r,s,k)-pp(p,q,k))**2 for k in range(3))) if q<=p and s<=r else 0
def e2() -> Real:
    return sum((4*dm(p,q)*dm(r,s)-2*dm(p,s)*dm(q,r))*et(max(p,q),min(p,q),max(r,s),min(r,s)) for p in range(90) for q in range(90) for r in range(90) for s in range(90))
def e1(a: Nat, t: Nat) -> Real:
    return 2*sum(dm(p,q)*(kk(p,q)*zz(ex(p)+ex(q)+ha(t))*exp(-hm(ex(p)+ex(q),ha(t))*((px(a)-pp(p,q,0))**2+(py(a)-pp(p,q,1))**2+(pz(a)-pp(p,q,2))**2))) for p in range(90) for q in range(90))
def ek(k: Nat) -> Real:
    return sum(dm(p,q)*tt(p,q,k) for p in range(90) for q in range(90))
assert show(1.0008*sum(ek(k) for k in range(3))+e2()-sum(ch(a)*oc(t)*e1(a,t) for a in range(13) for t in range(25))+enn()+0.004)<-216.82
assert all(0<=hc(t) for t in range(25))
```

The certificate's arrays, by value or by size: gr: 318000; ng = 317999; ha: 25; hc: 25; oc: 25; la: 9; lc: 9; nl = 9; nf = 32; fa: 32; fc: 13 × 32; sb: 9 × 6; sc: 9 × 13 × 6; ka = 2.404375822025195; ta: 13; rad = [1.33, 1.25, 1.2, 1.25, 1.25, 1.25, 0.82, 0.61, 0.775, 0.775, 0.79, 0.79, 0.79]; ex: 90; ce: 90 × 3; bb: 22 × 90.

The calls to `show` printed:

```text
[-556.0752733058252876841010 +/- 4.75e-15]
[-216.8283707001443122025508 +/- 2.18e-5]
```

## Proof

Comments that start with `-->` or `/->` are Lean's own output: what is new in the first goal and its hypotheses before the next tactic, apart from very long entries. In them, … is a subterm that hasn't changed since that goal or hypothesis was last shown.

```lean
set_option maxRecDepth 10000
noncomputable section
open MeasureTheory Finset Real Numerics
abbrev X := Fin 44 → Space
def g (a:ℝ) (A y:Space) : ℝ := exp (-a*‖y-A‖^2)
lemma gp (a A y) : 0<g a A y := exp_pos _
lemma gs (a A y) : g a A y=g a y A := by simp [g,norm_sub_rev]
lemma g1 {a} (h:0<a) (A y) : ‖g a A y‖≤1 := by
  rw [norm_of_nonneg (gp ..).le,g,exp_le_one_iff]; /-> ⊢ -a * ‖y - A‖ ^ 2 ≤ 0 -/ nlinarith [sq_nonneg ‖y-A‖]
lemma nsq (y A:Space) : ‖y-A‖^2=∑ k,(y k-A k)^2 := by simp [EuclideanSpace.norm_sq_eq]
lemma zp {a} (h:0<a) : 0<zz a := by unfold zz; positivity
lemma hp {a b} (h:0<a) (k:0<b) : 0<hm a b := by unfold hm; positivity
structure I {α} [MeasureSpace α] (f:α→ℝ) (v:ℝ) : Prop where
  i : Integrable f
  e : ∫ x,f x=v
section
variable {α:Type} [MeasureSpace α] {f h:α→ℝ} {u v:ℝ}
lemma I.c (a:I f u) (b:∀x,h x=f x) (c:v=u) : I h v := by rwa [funext b,c]
lemma I.add (a:I f u) (b:I h v) : I (fun x=>f x+h x) (u+v) := ⟨a.i.add b.i,by rw [integral_add a.i b.i,a.e,b.e]⟩
lemma I.sub (a:I f u) (b:I h v) : I (fun x=>f x-h x) (u-v) := ⟨a.i.sub b.i,by rw [integral_sub a.i b.i,a.e,b.e]⟩
lemma I.mul (a:I f u) (c:ℝ) : I (fun x=>c*f x) (c*u) := ⟨a.i.const_mul c,by rw [integral_const_mul,a.e]⟩
lemma I.sum {ι} (s:Finset ι) {f:ι→α→ℝ} {u:ι→ℝ} (a:∀i∈s,I (f i) (u i)) : I (fun x=>∑i∈s,f i x) (∑i∈s,u i) :=
  ⟨integrable_finset_sum _ fun i h=>(a i h).i,by rw [integral_finset_sum _ fun i h=>(a i h).i]; /-> ⊢ ∑ i ∈ s, ∫ (a : α), f i a = ∑ i ∈ s, u i -/ exact sum_congr rfl fun i h=>(a i h).e⟩
lemma I.r (n:ℕ) {f:ℕ→α→ℝ} {u:ℕ→ℝ} (a:∀i<n,I (f i) (u i)) : I (fun x=>∑i∈range n,f i x) (∑i∈range n,u i) := I.sum _ fun i h=>a i (mem_range.1 h)
lemma I.ae (a:I f u) (b:I h v) (c:∀ᵐ x,f x≤h x) : u≤v := by rw [←a.e,←b.e]; /-> ⊢ ∫ (x : α), f x ≤ ∫ (x : α), h x -/ exact integral_mono_ae a.i b.i c
lemma I.le (a:I f u) (b:I h v) (c:∀x,f x≤h x) : u≤v := a.ae b (.of_forall c)
lemma I.of (a:Integrable f) : I f (∫x,f x) := ⟨a,rfl⟩
end
macro "sring" : tactic => `(tactic| ((repeat (refine Finset.sum_congr (by with_reducible rfl) fun _ _ => ?_)); ring))
lemma ig {a} (h:0<a) (A) : I (g a A) (zz a) := by
  have : ∫y,g a A y=zz a := by
    unfold g
    --> ⊢ ∫ (y : Space), rexp (-a * ‖y - A‖ ^ 2) = zz a
    rw [integral_sub_right_eq_self (fun y:Space=>exp (-a*‖y‖^2)),GaussianFourier.integral_rexp_neg_mul_sq_norm h,zz,sqrt_eq_rpow,←rpow_one_add' (by positivity) (by norm_num)]
    --> ⊢ (π / a) ^ (↑(Module.finrank ℝ Space) / 2) = (π / a) ^ (1 + 1 / 2)
    norm_num
  exact ⟨.of_integral_ne_zero (this ▸ (zp h).ne'),this⟩
def mid (a b:ℝ) (A B:Space) : Space := (a+b)⁻¹•(a•A+b•B)
lemma gm {a b} (h:0<a) (k:0<b) (A B y) : g a A y*g b B y=g (hm a b) A B*g (a+b) (mid a b A B) y := by
  simp only [g,←exp_add,nsq]; congr 1
  --> ⊢ -a * ∑ x, (y.ofLp x - A.ofLp x) ^ 2 + -b * ∑ x, (y.ofLp x - B.ofLp x) ^ 2 = -hm a b * ∑ x, (B.ofLp x - A.ofLp x) ^ 2 + -(a + b) * ∑ x, (y.ofLp x - (mid a b A B).ofLp x) ^ 2
  simp [mid,hm,Fin.sum_univ_three]; field_simp; ring
lemma ig2 {a b} (h:0<a) (k:0<b) (A B) : I (fun y=>g a A y*g b B y) (zz (a+b)*g (hm a b) A B) :=
  ((ig (add_pos h k) _).mul _).c (gm h k A B) (mul_comm ..)
lemma tw {t:ℝ} (h:0<t) : 0<2*t := by positivity
lemma igg {t} (h:0<t) (A B) : I (fun y=>g (2*t) A y*g (2*t) B y) (zz (4*t)*g t A B) := by
  convert ig2 (tw h) (tw h) A B using 3
  --> ⊢ 4 * t = 2 * t + 2 * t
  · ring
  --> ⊢ t = hm (2 * t) (2 * t)
  · unfold hm; field_simp; /-> ⊢ 1 + 1 = 2 -/ ring
def ev (i:Fin 44) (k:Fin 3) : X := Pi.single i (EuclideanSpace.single k 1)
def d (ψ:X→ℝ) (i:Fin 44) (k:Fin 3) (x:X) : ℝ := fderiv ℝ ψ x (ev i k)
def T (ψ:X→ℝ) (i:Fin 44) : ℝ := ∑k,∫x,d ψ i k x^2
structure Nice (ψ:X→ℝ) : Prop where
  s : ContDiff ℝ (⊤:ℕ∞) ψ
  c : HasCompactSupport ψ
section
variable {ψ:X→ℝ} (h:Nice ψ)
include h
lemma Nice.dc (i k) : Continuous (d ψ i k) := (h.s.continuous_fderiv (by simp)).clm_apply continuous_const
lemma Nice.i1 {V:X→ℝ} (c:Continuous V) : Integrable fun x=>V x*ψ x := (c.mul h.s.continuous).integrable_of_hasCompactSupport h.c.mul_left
lemma Nice.i {V:X→ℝ} (c:Continuous V) : Integrable fun x=>V x*ψ x^2 := by simpa [sq,mul_assoc] using h.i1 (c.mul h.s.continuous)
lemma Nice.di (i k) : Integrable fun x=>d ψ i k x^2 := by
  simp only [sq]
  --> ⊢ Integrable (fun x => d ψ i k x * d ψ i k x) volume
  exact ((h.dc i k).mul (h.dc i k)).integrable_of_hasCompactSupport (h.c.fderiv_apply ℝ (ev i k)).mul_left
lemma Nice.field (i k) {F G:X→ℝ} (a:Continuous F) (b:Continuous G) (c:∀x,HasLineDerivAt ℝ F (G x) x (ev i k)) {w:X→ℝ} (wp:∀x,0<w x) :
    ∃u:X→ℝ,I u 0 ∧ ∀x,(G x-F x^2/w x)*ψ x^2≤w x*d ψ i k x^2+u x := by
  have j : Integrable fun x=>F x*(2*ψ x*d ψ i k x) := ((h.i1 (a.mul (h.dc i k))).const_mul 2).congr (.of_forall fun x=>by simp; /-> x : X  ⊢ 2 * (F x * d ψ i k x * ψ x) = F x * (2 * ψ x * d ψ i k x) -/ ring)
  have e := integral_bilinear_hasLineDerivAt_right_eq_neg_left_of_integrable (B:=ContinuousLinearMap.mul ℝ ℝ) (g:=fun x=>ψ x^2) (g':=fun x=>2*ψ x*d ψ i k x) (h.i b) j (h.i a) (fun x _=>c x) (fun x _=>by
    --> x : X;  x✝ : x ∈ tsupport F  ⊢ HasLineDerivAt ℝ (fun x => ψ x ^ 2) (2 * ψ x * d ψ i k x) x (ev i k)
    simpa [d] using ((h.s.differentiable (by simp) x).hasFDerivAt.pow 2).hasLineDerivAt (ev i k))
  --> e : ∫ (x : X), ((ContinuousLinearMap.mul ℝ ℝ) (F x)) (2 * ψ x * d ψ i k x) ∂volume = -∫ (x : X), ((ContinuousLinearMap.mul ℝ ℝ) (G x)) (ψ x ^ 2) ∂volume
  simp only [ContinuousLinearMap.mul_apply'] at e
  --> e : ∫ (x : X), F x * (2 * ψ x * d ψ i k x) ∂volume = -∫ (x : X), G x * ψ x ^ 2 ∂volume
  refine ⟨_,((I.of j).add (.of (h.i b))).c (fun _=>rfl) (by linarith),fun x=>?_⟩
  --> x : X
  --> ⊢ (G x - F x ^ 2 / w x) * ψ x ^ 2 ≤ w x * d ψ i k x ^ 2 + (F x * (2 * ψ x * d ψ i k x) + G x * ψ x ^ 2)
  have p := wp x
  --> p : 0 < w x
  have : w x*d ψ i k x^2+(F x*(2*ψ x*d ψ i k x)+G x*ψ x^2)-(G x-F x^2/w x)*ψ x^2=(w x*d ψ i k x+F x*ψ x)^2/w x := by field_simp; /-> ⊢ w x * (w x * d ψ i k x ^ 2 + ψ x * (d ψ i k x * F x * 2 + ψ x * G x)) - ψ x ^ 2 * (w x * G x - F x ^ 2) = (w x * d ψ i k x + F x * ψ x) ^ 2 -/ ring
  rw [←sub_nonneg,this]; /-> ⊢ 0 ≤ (w x * d ψ i k x + F x * ψ x) ^ 2 / w x -/ positivity
lemma Nice.radial (i) {c:X→Space} (c1:Continuous c) (c2:∀x k (t:ℝ),c (x+t•ev i k)=c x) {f f':ℝ→ℝ}
    (a:∀s,0≤ s→HasDerivAt f (f' s) s) (b:Continuous fun x:X=>f' (‖x i-c x‖^2)) {w:X→ℝ} (wp:∀x,0<w x) :
    ∃u:X→ℝ,I u 0 ∧ ∀x,(3*f (‖x i-c x‖^2)+2*‖x i-c x‖^2*f' (‖x i-c x‖^2)-‖x i-c x‖^2*f (‖x i-c x‖^2)^2/w x)*ψ x^2≤w x*(∑k,d ψ i k x^2)+u x := by
  have cf : Continuous fun x:X=>f (‖x i-c x‖^2) := continuous_iff_continuousAt.2 fun x=>(a _ (sq_nonneg _)).continuousAt.comp (f:=fun x:X=>‖x i-c x‖^2) (by fun_prop)
  have H k := h.field i k (F:=fun x=>(x i k-c x k)*f (‖x i-c x‖^2)) (G:=fun x=>f (‖x i-c x‖^2)+2*(x i k-c x k)^2*f' (‖x i-c x‖^2)) (.mul (by fun_prop) cf) (cf.add (.mul (by fun_prop) b)) (fun x=>by
    --> k : Fin 3;  x : X
    --> ⊢ HasLineDerivAt ℝ (fun x => ((x i).ofLp k - (c x).ofLp k) * f (‖x i - c x‖ ^ 2)) (f (‖x i - c x‖ ^ 2) + 2 * ((x i).ofLp k - (c x).ofLp k) ^ 2 * f' (‖x i - c x‖ ^ 2)) x (ev i k)
    have e (t:ℝ) : ‖(x+t•ev i k) i-c x‖^2=‖x i-c x‖^2+t*(t+2*(x i k-c x k)) := by
      simp only [nsq,Fin.sum_univ_three]; /-> ⊢ (((x + t • ev i k) i).ofLp 0 - (c x).ofLp 0) ^ 2 + (((x + t • ev i k) i).ofLp 1 - (c x).ofLp 1) ^ 2 + (((x + t • ev i k) i).ofLp 2 - (c x).ofLp 2) ^ 2 = ((x i).ofLp 0 - (c x).ofLp 0) ^ 2 + ((x i).ofLp 1 - (c x).ofLp 1) ^ 2 + ((x i).ofLp 2 - (c x).ofLp 2) ^ 2 + … -/ fin_cases k <;> simp [ev] <;> ring
    have t := hasDerivAt_id' (0:ℝ)
    --> t : HasDerivAt (fun x => x) 1 0
    have := ((t.const_add (x i k)).sub_const (c x k)).fun_mul ((a _ (sq_nonneg ‖x i-c x‖)).comp_of_eq 0 ((t.fun_mul (t.add_const (2*(x i k-c x k)))).const_add (‖x i-c x‖^2)) (by simp))
    --> this : HasDerivAt (fun i_1 => ((x i).ofLp k + i_1 - (c x).ofLp k) * (f ∘ fun x_1 => ‖x i - c x‖ ^ 2 + x_1 * (x_1 + 2 * ((x i).ofLp k - (c x).ofLp k))) i_1) (1 * (f ∘ fun x_1 => ‖x i - c x‖ ^ 2 + x_1 * (x_1 + 2 * ((x i).ofLp k - (c x).ofLp k))) 0 + ((x i).ofLp k + 0 - (c x).ofLp k) * (f' (‖x i - c x‖ ^ 2) * (1 * (0 + 2 * ((x i).ofLp k - (c x).ofLp k)) + 0 * 1))) 0
    simp only [HasLineDerivAt,c2,e]
    --> ⊢ HasDerivAt (fun t => (((x + t • ev i k) i).ofLp k - (c x).ofLp k) * f (‖x i - c x‖ ^ 2 + t * (t + 2 * ((x i).ofLp k - (c x).ofLp k)))) … 0
    convert! this using 1
    --> ⊢ … = fun i_1 => ((x i).ofLp k + i_1 - (c x).ofLp k) * (f ∘ fun x_1 => ‖x i - c x‖ ^ 2 + x_1 * (x_1 + 2 * ((x i).ofLp k - (c x).ofLp k))) i_1
    · simp [ev]
    --> ⊢ f (‖x i - c x‖ ^ 2) + … = 1 * (f ∘ fun x_1 => ‖x i - c x‖ ^ 2 + x_1 * (x_1 + 2 * ((x i).ofLp k - (c x).ofLp k))) 0 + ((x i).ofLp k + 0 - (c x).ofLp k) * (f' (‖x i - c x‖ ^ 2) * (1 * (0 + 2 * ((x i).ofLp k - (c x).ofLp k)) + 0 * 1))
    · simp; ring) wp
  --> H : ∀ (k : Fin 3), ∃ u, I u 0 ∧ ∀ (x : X), (f (‖x i - c x‖ ^ 2) + 2 * ((x i).ofLp k - (c x).ofLp k) ^ 2 * f' (‖x i - c x‖ ^ 2) - (((x i).ofLp k - (c x).ofLp k) * f (‖x i - c x‖ ^ 2)) ^ 2 / w x) * ψ x ^ 2 ≤ w x * d ψ i k x ^ 2 + u x
  choose u p q using H
  --> u : Fin 3 → X → ℝ;  p : ∀ (k : Fin 3), I (u k) 0
  --> q : ∀ (k : Fin 3) (x : X), (f (‖x i - c x‖ ^ 2) + 2 * ((x i).ofLp k - (c x).ofLp k) ^ 2 * f' (‖x i - c x‖ ^ 2) - (((x i).ofLp k - (c x).ofLp k) * f (‖x i - c x‖ ^ 2)) ^ 2 / w x) * ψ x ^ 2 ≤ w x * d ψ i k x ^ 2 + u k x
  refine ⟨fun x=>∑k,u k x,by simpa using I.sum univ fun k _=>p k,fun x=>?_⟩
  --> x : X  ⊢ … ≤ w x * ∑ k, d ψ i k x ^ 2 + (fun x => ∑ k, u k x) x
  have := sum_le_sum (s:=univ) fun k _=>q k x
  --> this : ∑ i_1, (f (‖x i - c x‖ ^ 2) + 2 * ((x i).ofLp i_1 - (c x).ofLp i_1) ^ 2 * f' (‖x i - c x‖ ^ 2) - (((x i).ofLp i_1 - (c x).ofLp i_1) * f (‖x i - c x‖ ^ 2)) ^ 2 / w x) * ψ x ^ 2 ≤ ∑ i_1, (w x * d ψ i i_1 x ^ 2 + u i_1 x)
  generalize f (‖x i-c x‖^2)=A at *
  --> A : ℝ;  this : ∑ i_1, (A + … - (((x i).ofLp i_1 - (c x).ofLp i_1) * A) ^ 2 / w x) * ψ x ^ 2 ≤ …
  --> ⊢ (3 * A + … - ‖x i - c x‖ ^ 2 * A ^ 2 / w x) * ψ x ^ 2 ≤ …
  generalize f' (‖x i-c x‖^2)=B at *
  --> B : ℝ;  this : ∑ i_1, (A + … * B - …) * ψ x ^ 2 ≤ …
  --> ⊢ (3 * A + 2 * ‖x i - c x‖ ^ 2 * B - ‖x i - c x‖ ^ 2 * A ^ 2 / w x) * ψ x ^ 2 ≤ …
  simp only [nsq,Fin.sum_univ_three] at this ⊢
  --> this : (A + 2 * ((x i).ofLp 0 - (c x).ofLp 0) ^ 2 * B - (((x i).ofLp 0 - (c x).ofLp 0) * A) ^ 2 / w x) * ψ x ^ 2 + (A + 2 * ((x i).ofLp 1 - (c x).ofLp 1) ^ 2 * B - (((x i).ofLp 1 - (c x).ofLp 1) * A) ^ 2 / w x) * ψ x ^ 2 + (A + 2 * ((x i).ofLp 2 - (c x).ofLp 2) ^ 2 * B - (((x i).ofLp 2 - (c x).ofLp 2) * A) ^ 2 / w x) * ψ x ^ 2 ≤ w x * d ψ i 0 x ^ 2 + u 0 x + (w x * d ψ i 1 x ^ 2 + u 1 x) + (w x * d ψ i 2 x ^ 2 + u 2 x)
  --> ⊢ (3 * A + 2 * (((x i).ofLp 0 - (c x).ofLp 0) ^ 2 + ((x i).ofLp 1 - (c x).ofLp 1) ^ 2 + ((x i).ofLp 2 - (c x).ofLp 2) ^ 2) * B - (((x i).ofLp 0 - (c x).ofLp 0) ^ 2 + ((x i).ofLp 1 - (c x).ofLp 1) ^ 2 + ((x i).ofLp 2 - (c x).ofLp 2) ^ 2) * A ^ 2 / w x) * ψ x ^ 2 ≤ w x * (d ψ i 0 x ^ 2 + d ψ i 1 x ^ 2 + d ψ i 2 x ^ 2) + (u 0 x + u 1 x + u 2 x)
  linear_combination this
lemma Nice.t (i) : I (fun x=>∑k,d ψ i k x^2) (T ψ i) := I.sum _ fun k _=>.of (h.di i k)
lemma Nice.hardy (i) {c:X→Space} (c1:Continuous c) (c2:∀x k (t:ℝ),c (x+t•ev i k)=c x) (ae:∀ᵐ x:X,0<‖x i-c x‖) :
    ∃u:X→ℝ,I u (4*T ψ i) ∧ ∀x,1/‖x i-c x‖^2*ψ x^2≤u x ∨ ∫x,ψ x^2≠1 := by
  have pc := h.s.continuous
  --> pc : Continuous ψ
  have t0 : 0≤4*T ψ i := by unfold T; /-> ⊢ 0 ≤ 4 * ∑ k, ∫ (x : X), d ψ i k x ^ 2 -/ positivity
  have B (e:ℝ) (he:0<e) : ∫⁻x,ENNReal.ofReal (1/(‖x i-c x‖^2+e)*ψ x^2)≤ENNReal.ofReal (4*T ψ i) := by
    have j := h.i (V:=fun x=>1/(‖x i-c x‖^2+e)) (.div (by fun_prop) (by fun_prop) fun x=>by positivity)
    --> j : Integrable (fun x => 1 / (‖x i - c x‖ ^ 2 + e) * ψ x ^ 2) volume
    rw [←ofReal_integral_eq_lintegral_ofReal j (.of_forall fun x=>by positivity)]
    --> ⊢ ENNReal.ofReal (∫ (x : X), 1 / (‖x i - c x‖ ^ 2 + e) * ψ x ^ 2) ≤ ENNReal.ofReal (4 * T ψ i)
    apply ENNReal.ofReal_le_ofReal
    --> ⊢ ∫ (x : X), 1 / (‖x i - c x‖ ^ 2 + e) * ψ x ^ 2 ≤ 4 * T ψ i
    obtain ⟨u,p,q⟩ := h.radial i c1 c2 (f:=fun s=>(1/2)/(s+e)) (f':=fun s=>-(1/2)/(s+e)^2) (fun s hs=>by
      --> s : ℝ;  hs : 0 ≤ s  ⊢ HasDerivAt (fun s => 1 / 2 / (s + e)) (-(1 / 2) / (s + e) ^ 2) s
      simpa using (hasDerivAt_const s (1/2:ℝ)).fun_div ((hasDerivAt_id' s).add_const e) (by positivity)) (.div (by fun_prop) (by fun_prop) fun x=>by positivity) (w:=fun _=>1) (by simp)
    --> u : X → ℝ;  p : I u 0
    --> q : ∀ (x : X), (3 * (1 / 2 / (‖x i - c x‖ ^ 2 + e)) + 2 * ‖x i - c x‖ ^ 2 * (-(1 / 2) / (‖x i - c x‖ ^ 2 + e) ^ 2) - ‖x i - c x‖ ^ 2 * (1 / 2 / (‖x i - c x‖ ^ 2 + e)) ^ 2 / 1) * ψ x ^ 2 ≤ 1 * ∑ k, d ψ i k x ^ 2 + u x
    refine ((I.of j).le (((h.t i).add p).mul 4) fun x=>?_).trans (by simp)
    --> x : X  ⊢ 1 / (‖x i - c x‖ ^ 2 + e) * ψ x ^ 2 ≤ 4 * (∑ k, d ψ i k x ^ 2 + u x)
    have q := q x
    --> q : (3 * (1 / 2 / (‖x i - c x‖ ^ 2 + e)) + 2 * ‖x i - c x‖ ^ 2 * (-(1 / 2) / (‖x i - c x‖ ^ 2 + e) ^ 2) - ‖x i - c x‖ ^ 2 * (1 / 2 / (‖x i - c x‖ ^ 2 + e)) ^ 2 / 1) * ψ x ^ 2 ≤ 1 * ∑ k, d ψ i k x ^ 2 + u x
    have s0 := sq_nonneg ‖x i-c x‖
    --> s0 : 0 ≤ ‖x i - c x‖ ^ 2
    generalize ‖x i-c x‖^2=s at *
    --> s : ℝ
    --> q : (3 * (1 / 2 / (s + e)) + 2 * s * (-(1 / 2) / (s + e) ^ 2) - s * (1 / 2 / (s + e)) ^ 2 / 1) * ψ x ^ 2 ≤ 1 * ∑ k, d ψ i k x ^ 2 + u x
    --> s0 : 0 ≤ s  ⊢ 1 / (s + e) * ψ x ^ 2 ≤ 4 * (∑ k, d ψ i k x ^ 2 + u x)
    have : 1/(s+e)≤4*(3*(1/2/(s+e))+2*s*(-(1/2)/(s+e)^2)-s*(1/2/(s+e))^2/1) := by field_simp; /-> ⊢ (s + e) * 2 ^ 2 ≤ 4 * (2 * ((s + e) * 3 + -(s * 2)) - s) -/ nlinarith
    linarith [mul_le_mul_of_nonneg_right this (sq_nonneg (ψ x))]
  have L : ∫⁻x,ENNReal.ofReal (1/‖x i-c x‖^2*ψ x^2)≤ENNReal.ofReal (4*T ψ i) := by
    refine le_trans (le_of_eq (lintegral_congr_ae ?_)) ((lintegral_liminf_le (u:=Filter.atTop) (f:=fun (n:ℕ) (x:X)=>ENNReal.ofReal (1/(‖x i-c x‖^2+1/(n+1))*ψ x^2)) (fun n=>by fun_prop)).trans (Filter.liminf_le_of_frequently_le' (.of_forall fun n=>B _ (by positivity))))
    --> ⊢ (fun x => …) =ᵐ[volume] fun a => Filter.liminf (fun i_1 => ENNReal.ofReal (1 / (‖a i - c a‖ ^ 2 + 1 / (↑i_1 + 1)) * ψ a ^ 2)) Filter.atTop
    filter_upwards [ae] with x hx
    --> x : X;  hx : 0 < ‖x i - c x‖
    --> ⊢ … = Filter.liminf (fun i_1 => ENNReal.ofReal (1 / (‖x i - c x‖ ^ 2 + 1 / (↑i_1 + 1)) * ψ x ^ 2)) Filter.atTop
    refine (ENNReal.tendsto_ofReal ?_).liminf_eq.symm
    --> ⊢ Filter.Tendsto (fun i_1 => … * ψ x ^ 2) Filter.atTop (nhds (1 / ‖x i - c x‖ ^ 2 * ψ x ^ 2))
    simpa using ((tendsto_one_div_add_atTop_nhds_zero_nat.const_add (‖x i-c x‖^2)).inv₀ (by positivity)).mul_const (ψ x^2)
  have n : 0≤ᵐ[volume] fun x=>1/‖x i-c x‖^2*ψ x^2 := .of_forall fun x=>by positivity
  have j : Integrable fun x=>1/‖x i-c x‖^2*ψ x^2 := ⟨Measurable.aestronglyMeasurable (by fun_prop),(hasFiniteIntegral_iff_ofReal n).2 (L.trans_lt ENNReal.ofReal_lt_top)⟩
  rw [←ofReal_integral_eq_lintegral_ofReal j n,ENNReal.ofReal_le_ofReal_iff t0] at L
  --> L : ∫ (x : X), 1 / ‖x i - c x‖ ^ 2 * ψ x ^ 2 ≤ 4 * T ψ i
  by_cases o:∫x,ψ x^2=1
  --> o : ∫ (x : X), ψ x ^ 2 = 1
  · have o : I (fun x=>ψ x^2) 1 := ⟨by simpa [sq] using h.i1 pc,o⟩
    exact ⟨_,((I.of j).add (o.mul (4*T ψ i-∫x,1/‖x i-c x‖^2*ψ x^2))).c (fun _=>rfl) (by simp),fun x=>.inl (le_add_of_nonneg_right (mul_nonneg (sub_nonneg.2 L) (sq_nonneg _)))⟩
  --> o : ¬∫ (x : X), ψ x ^ 2 = 1
  · exact ⟨_,(h.t i).mul 4,fun _=>.inr o⟩
end
lemma cut {ψ W:X→ℝ} (s:ContDiff ℝ (⊤:ℕ∞) ψ) (p:Pauli 22 ψ) (i0:Integrable fun x=>ψ x^2) (i1:∀i k,Integrable fun x=>d ψ i k x^2) (i2:Integrable fun x=>W x*ψ x^2) (q c:ℝ)
    (H:∀φ,Nice φ→Pauli 22 φ→∫x,φ x^2=1→q≤c*∑i,T φ i+∫x,W x*φ x^2) (pos:0<∫x,ψ x^2) :
    q*(∫x,ψ x^2)≤c*∑i,T ψ i+∫x,W x*ψ x^2 := by
  have H2 φ (n:Nice φ) (p:Pauli 22 φ) (o:0<∫x,φ x^2) : q*(∫x,φ x^2)≤c*∑i,T φ i+∫x,W x*φ x^2 := by
    obtain ⟨a,e⟩ : ∃a:ℝ,a^2=(∫x,φ x^2)⁻¹ := ⟨_,sq_sqrt (by positivity)⟩
    have := H (fun x=>a*φ x) ⟨contDiff_const.mul n.s,n.c.mul_left⟩ (fun i j u v x=>by simp [p i j u v x]) (by simp only [mul_pow,integral_const_mul,e,inv_mul_cancel₀ o.ne'])
    --> this : q ≤ c * ∑ i, T (fun x => a * φ x) i + ∫ (x : X), W x * (a * φ x) ^ 2
    have D i k x : d (fun x=>a*φ x) i k x=a*d φ i k x := by simp [d,fderiv_const_mul (n.s.differentiable (by simp) x)]
    simp only [T,D,mul_pow,mul_left_comm (W _),integral_const_mul,←mul_sum,e] at this ⊢
    --> this : q ≤ c * ((∫ (x : X), φ x ^ 2)⁻¹ * ∑ i, ∑ i_1, ∫ (a : X), d φ i i_1 a ^ 2) + (∫ (x : X), φ x ^ 2)⁻¹ * ∫ (a : X), W a * φ a ^ 2
    --> ⊢ q * ∫ (x : X), φ x ^ 2 ≤ (c * ∑ i, ∑ k, ∫ (x : X), d φ i k x ^ 2) + ∫ (x : X), W x * φ x ^ 2
    rw [←le_div_iff₀ o]; /-> ⊢ q ≤ ((c * ∑ i, ∑ k, ∫ (x : X), d φ i k x ^ 2) + ∫ (x : X), W x * φ x ^ 2) / ∫ (x : X), φ x ^ 2 -/ linear_combination this
  obtain ⟨b,n,b0,bs⟩ : ∃b:X→ℝ,Nice b ∧ b 0=1 ∧ ∀x (σ:Equiv.Perm (Fin 44)),b (x∘σ)=b x := by
    let B:ContDiffBump (0:Space) := ⟨1,2,by norm_num,by norm_num⟩
    refine ⟨fun x=>∏i,B (x i),⟨contDiff_prod fun i _=>B.contDiff.comp (by fun_prop),?_⟩,prod_eq_one fun i _=>B.one_of_mem_closedBall (by simp [B]),fun x σ=>Equiv.prod_comp σ fun i=>B (x i)⟩
    --> ⊢ HasCompactSupport fun x => ∏ i, ↑B (x i)
    refine .intro (isCompact_univ_pi fun _=>B.hasCompactSupport) fun x hx=>?_
    --> x : X;  hx : x ∉ Set.univ.pi fun x => tsupport ↑B  ⊢ ∏ i, ↑B (x i) = 0
    simp only [Set.mem_univ_pi,not_forall] at hx
    --> hx : ∃ x_1, x x_1 ∉ tsupport ↑B
    obtain ⟨i,h⟩ := hx
    --> i : Fin 44;  h : x i ∉ tsupport ↑B
    exact prod_eq_zero (mem_univ i) (image_eq_zero_of_notMem_tsupport h)
  have C {f u:X→ℝ} (a:Continuous f) (b:HasCompactSupport f) (j:Integrable u) : (∀e:ℝ,Integrable fun x=>f (e•x)*u x) ∧ Continuous fun e:ℝ=>∫x,f (e•x)*u x := by
    obtain ⟨M,m⟩ := a.bounded_above_of_compact_support b
    --> M : ℝ;  m : ∀ (x : X), ‖f x‖ ≤ M
    have k (e:ℝ) : Integrable fun x=>f (e•x)*u x := j.bdd_mul (Continuous.aestronglyMeasurable (by fun_prop)) (.of_forall fun x=>m _)
    exact ⟨k,continuous_of_dominated (fun e=>(k e).1) (fun e=>.of_forall fun x=>by rw [norm_mul]; exact mul_le_mul_of_nonneg_right (m _) (norm_nonneg _)) (j.norm.const_mul M) (.of_forall fun x=>by fun_prop)⟩
  let φ (e:ℝ) (x:X) := b (e•x)*ψ x
  have bc := n.s.continuous
  --> bc : Continuous b
  have C2 {u} (j:Integrable u) := C (f:=fun x=>b x*b x) (u:=u) (bc.mul bc) n.c.mul_left j
  --> C2 : ∀ {u : X → ℝ}, Integrable u volume → (∀ (e : ℝ), Integrable (fun x => b (e • x) * b (e • x) * u x) volume) ∧ Continuous fun e => ∫ (x : X), b (e • x) * b (e • x) * u x
  have c0 : Continuous fun e=>∫x,φ e x^2 := (C2 i0).2.congr fun e=>by congr 1; ext x; simp only [φ]; /-> e : ℝ;  x : X  ⊢ b (e • x) * b (e • x) * ψ x ^ 2 = (b (e • x) * ψ x) ^ 2 -/ ring
  have c2 : Continuous fun e=>∫x,W x*φ e x^2 := (C2 i2).2.congr fun e=>by congr 1; ext x; simp only [φ]; /-> e : ℝ;  x : X  ⊢ b (e • x) * b (e • x) * (W x * ψ x ^ 2) = W x * (b (e • x) * ψ x) ^ 2 -/ ring
  have c1 i k : Continuous fun e=>∫x,d (φ e) i k x^2 := by
    have dc : Continuous (d ψ i k) := (s.continuous_fderiv (by simp)).clm_apply continuous_const
    have A := C2 (i1 i k)
    --> A : (∀ (e : ℝ), Integrable (fun x => b (e • x) * b (e • x) * d ψ i k x ^ 2) volume) ∧ Continuous fun e => ∫ (x : X), b (e • x) * b (e • x) * d ψ i k x ^ 2
    have B := C ((n.dc i k).mul bc) n.c.mul_left (((memLp_two_iff_integrable_sq s.continuous.aestronglyMeasurable).2 i0).integrable_mul ((memLp_two_iff_integrable_sq dc.aestronglyMeasurable).2 (i1 i k)))
    --> B : (∀ (e : ℝ), Integrable (fun x => (d b i k * b) (e • x) * (ψ * d ψ i k) x) volume) ∧ Continuous fun e => ∫ (x : X), (d b i k * b) (e • x) * (ψ * d ψ i k) x
    have E := C ((n.dc i k).mul (n.dc i k)) (n.c.fderiv_apply ℝ (ev i k)).mul_left i0
    --> E : (∀ (e : ℝ), Integrable (fun x => (d b i k * d b i k) (e • x) * ψ x ^ 2) volume) ∧ Continuous fun e => ∫ (x : X), (d b i k * d b i k) (e • x) * ψ x ^ 2
    refine ((A.2.add ((continuous_const_mul 2).mul B.2)).add ((continuous_pow 2).mul E.2)).congr fun e=>?_
    --> e : ℝ
    --> ⊢ (((fun e => ∫ (x : X), b (e • x) * b (e • x) * d ψ i k x ^ 2) + (fun x => 2 * x) * fun e => ∫ (x : X), (d b i k * b) (e • x) * (ψ * d ψ i k) x) + (fun a => a ^ 2) * fun e => ∫ (x : X), (d b i k * d b i k) (e • x) * ψ x ^ 2) e = ∫ (x : X), d (φ e) i k x ^ 2
    refine ((((I.of (A.1 e)).add ((I.of (B.1 e)).mul (2*e))).add ((I.of (E.1 e)).mul (e^2))).c (fun x=>?_) rfl).e.symm
    --> x : X
    --> ⊢ d (φ e) i k x ^ 2 = … + 2 * e * ((d b i k * b) (e • x) * (ψ * d ψ i k) x) + e ^ 2 * ((d b i k * d b i k) (e • x) * ψ x ^ 2)
    have : HasFDerivAt (φ e) _ x := (((n.s.differentiable (by simp) _).hasFDerivAt).comp x ((hasFDerivAt_id (𝕜:=ℝ) x).const_smul e)).mul (s.differentiable (by simp) x).hasFDerivAt
    --> this : HasFDerivAt (φ e) ((b ∘ (e • id)) x • fderiv ℝ ψ x + ψ x • fderiv ℝ b ((e • id) x) ∘SL (e • ContinuousLinearMap.id ℝ X)) x
    simp [d,this.fderiv]; /-> ⊢ (b (e • x) * (fderiv ℝ ψ x) (ev i k) + ψ x * (e * (fderiv ℝ b (e • x)) (ev i k))) ^ 2 = b (e • x) * b (e • x) * (fderiv ℝ ψ x) (ev i k) ^ 2 + 2 * e * ((fderiv ℝ b (e • x)) (ev i k) * b (e • x) * (ψ x * (fderiv ℝ ψ x) (ev i k))) + e ^ 2 * ((fderiv ℝ b (e • x)) (ev i k) * (fderiv ℝ b (e • x)) (ev i k) * ψ x ^ 2) -/ ring
  have z : φ 0=ψ := by simp [φ,b0]
  have c3 : Continuous fun e=>c*∑i,T (φ e) i+∫x,W x*φ e x^2 := ((continuous_finset_sum _ fun i _=>continuous_finset_sum _ fun k _=>c1 i k).const_mul c).add c2
  rw [←z] at pos ⊢
  --> pos : 0 < ∫ (x : X), φ 0 x ^ 2
  --> ⊢ q * ∫ (x : X), φ 0 x ^ 2 ≤ c * ∑ i, T (φ 0) i + ∫ (x : X), W x * φ 0 x ^ 2
  have l : nhdsWithin (0:ℝ) {0}ᶜ≤nhds 0 := nhdsWithin_le_nhds
  refine le_of_tendsto_of_tendsto (((c0.tendsto 0).mono_left l).const_mul q) ((c3.tendsto 0).mono_left l) ?_
  --> ⊢ (fun x => q * ∫ (x_1 : X), φ x x_1 ^ 2) ≤ᶠ[nhdsWithin 0 {0}ᶜ] fun e => c * ∑ i, T (φ e) i + ∫ (x : X), W x * φ e x ^ 2
  filter_upwards [self_mem_nhdsWithin,((c0.tendsto 0).mono_left l).eventually (lt_mem_nhds pos)] with e e0 o
  --> e : ℝ;  e0 : e ∈ {0}ᶜ;  o : 0 < ∫ (x : X), φ e x ^ 2
  --> ⊢ q * ∫ (x : X), φ e x ^ 2 ≤ c * ∑ i, T (φ e) i + ∫ (x : X), W x * φ e x ^ 2
  refine H2 _ ⟨(n.s.comp (contDiff_const_smul e)).mul s,(n.c.comp_smul e0).mul_right⟩ (fun i j u v x=>?_) o
  --> i j : Fin 44;  u : i ≠ j;  v : ↑i < 22 ↔ ↑j < 22;  x : Fin 44 → Space
  --> ⊢ φ e (x ∘ ⇑(Equiv.swap i j)) = -φ e x
  show b ((e•x)∘Equiv.swap i j)*_=_
  --> ⊢ b ((e • x) ∘ ⇑(Equiv.swap i j)) * ψ (x ∘ ⇑(Equiv.swap i j)) = -φ e x
  rw [bs,p i j u v]; /-> ⊢ b (e • x) * -ψ x = -φ e x -/ simp [φ]
lemma half (f:Fin 44→Fin 44→ℝ) (s:∀i j,f i j=f j i) : ∑i,∑j,f i j=2*(∑i,∑j∈Iio i,f i j)+∑i,f i i := …  -- left out, as it's much like another proof
def R (a:ℕ) : Space := !₂[px a,py a,pz a]
lemma rd (a b) : ‖R b-R a‖^2=dd a b := by simp [nsq,R,dd,Fin.sum_univ_three]
def Pot (u w:ℝ→ℝ) (x:X) : ℝ := enn+∑i,((∑j∈Iio i,u ‖x i-x j‖)-∑a∈range 13,ch a*w ‖x i-R a‖)
def Sys := screened (fun r => Real.exp (-0.25 * r) / r) 44 22 nuclei
lemma pot (x) : Sys.potential x=Pot vv vv x := by
  have n : nuclei=(List.range 13).map fun a=>(ch a,R a) := by
    simp [nuclei,List.range_succ,R,ch,px,py,pz]
  have v : Sys=screened vv 44 22 nuclei := rfl
  rw [v,n]; unfold screened Pot
  --> ⊢ { mass := fun x => 1, potential := fun x => screenedRepulsion vv (List.map (fun a => (ch a, R a)) (List.range 13)) + ∑ i, (∑ j < i, vv ‖x i - x j‖ - (List.map (fun n => n.1 * vv ‖x i - n.2‖) (List.map (fun a => (ch a, R a)) (List.range 13))).sum), Allowed := Pauli 22 }.potential x = enn + ∑ i, (∑ j < i, vv ‖x i - x j‖ - ∑ a ∈ range 13, ch a * vv ‖x i - R a‖)
  refine congrArg₂ (·+·) ?_ rfl
  --> ⊢ screenedRepulsion vv (List.map (fun a => (ch a, R a)) (List.range 13)) = enn
  simp only [enn,←rd,sqrt_sq (norm_nonneg _),sum_range_succ,sum_range_zero]
  simp [List.range_succ,screenedRepulsion,add_assoc]
def GS (n:ℕ) (c a:ℕ→ℝ) (r:ℝ) : ℝ := ∑t∈range n,c t*exp (-a t*r^2)
lemma ae1 (i) (A:Space) : ∀ᵐ x:X,0<‖x i-A‖ := by
  filter_upwards [show ∀ᵐ x:X,x i≠A from Measure.ae_eval_ne (fun _:Fin 44=>(volume:Measure Space)) i A] with x h
  --> x : X;  h : x i ≠ A
  simpa [sub_eq_zero] using h
lemma ae2 (i j) (h:j≠i) : ∀ᵐ x:X,0<‖x i-x j‖ := by
  have := Measure.addHaar_submodule (volume:Measure X) (LinearMap.ker ((LinearMap.proj i:X→ₗ[ℝ]Space)-LinearMap.proj j)) (fun e=>by
    --> e : (LinearMap.proj i - LinearMap.proj j).ker = ⊤  ⊢ False
    have := Submodule.eq_top_iff'.1 e (ev i 0)
    --> this : ev i 0 ∈ (LinearMap.proj i - LinearMap.proj j).ker
    simp [ev,h] at this)
  --> this : volume ↑(LinearMap.proj i - LinearMap.proj j).ker = 0
  refine measure_mono_null (fun x hx=>?_) this
  --> x : X;  hx : x ∈ {x | (fun x => 0 < ‖x i - x j‖) x}ᶜ
  --> ⊢ x ∈ ↑(LinearMap.proj i - LinearMap.proj j).ker
  simpa using hx
def Lo (u:ℝ→ℝ) := Continuous u ∧ ∀r,0<r→u r≤vv r+0.000001
def Up (u:ℝ→ℝ) := Continuous u ∧ ∀r,0<r→vv r≤u r+0.000001*(1+1/r^2)
lemma sandwich {ψ} (h:Nice ψ) (o:∫x,ψ x^2=1) {l u} (L:Lo l) (U:Up u) :
    0.4996*∑i,T ψ i+(∫x,Pot l u x*ψ x^2)-0.004≤Sys.energy ψ ∧ Sys.energy ψ≤0.5004*∑i,T ψ i+(∫x,Pot u l x*ψ x^2)+0.004 := by
  have pc := h.s.continuous
  --> pc : Continuous ψ
  have O : I (fun x=>ψ x^2) 1 := ⟨by simpa [sq] using h.i1 pc,o⟩
  have t0 i : 0≤T ψ i := by unfold T; /-> ⊢ 0 ≤ ∑ k, ∫ (x : X), d ψ i k x ^ 2 -/ positivity
  let J (f:ℝ→ℝ) i (c:X→Space) := ∫x,f ‖x i-c x‖*ψ x^2
  let e i := 0.000001*(1+4*T ψ i)
  have ic {f} (a:Continuous f) i (c:X→Space) (b:Continuous c) : I (fun x=>f ‖x i-c x‖*ψ x^2) (J f i c) := .of (h.i (by fun_prop))
  have K i (c:X→Space) (c1:Continuous c) (c2:∀x k (t:ℝ),c (x+t•ev i k)=c x) (ae:∀ᵐ x:X,0<‖x i-c x‖) : I (fun x=>vv ‖x i-c x‖*ψ x^2) (J vv i c) ∧ J l i c≤J vv i c+e i ∧ J vv i c≤J u i c+e i := by
    obtain ⟨w,p,q⟩ := h.hardy i c1 c2 ae
    --> w : X → ℝ;  p : I w (4 * T ψ i)
    --> q : ∀ (x : X), 1 / ‖x i - c x‖ ^ 2 * ψ x ^ 2 ≤ w x ∨ ∫ (x : X), ψ x ^ 2 ≠ 1
    have A := (ic L.1 i c c1).sub (O.mul 0.000001)
    --> A : I (fun x => l ‖x i - c x‖ * ψ x ^ 2 - 1e-6 * ψ x ^ 2) (J l i c - 1e-6 * 1)
    have B := (ic U.1 i c c1).add ((O.add p).mul 0.000001)
    --> B : I (fun x => u ‖x i - c x‖ * ψ x ^ 2 + 1e-6 * (ψ x ^ 2 + w x)) (J u i c + 1e-6 * (1 + 4 * T ψ i))
    have a : ∀ᵐ x:X,l ‖x i-c x‖*ψ x^2-0.000001*ψ x^2≤vv ‖x i-c x‖*ψ x^2 := ae.mono fun x r=>by linarith [mul_le_mul_of_nonneg_right (L.2 _ r) (sq_nonneg (ψ x))]
    have b : ∀ᵐ x:X,vv ‖x i-c x‖*ψ x^2≤u ‖x i-c x‖*ψ x^2+0.000001*(ψ x^2+w x) := ae.mono fun x r=>by linarith [mul_le_mul_of_nonneg_right (U.2 _ r) (sq_nonneg (ψ x)),(q x).resolve_right (not_not.2 o)]
    have C : I _ (J vv i c) := I.of (integrable_of_le_of_le (Measurable.aestronglyMeasurable (by unfold vv; fun_prop)) a b A.i B.i)
    --> C : I (fun x => vv ‖x i - c x‖ * ψ x ^ 2) (J vv i c)
    exact ⟨C,by simp only [e]; linarith [A.ae C a,t0 i],C.ae B b⟩
  have K1 i a := K i (fun _=>R a) continuous_const (by simp) (ae1 _ _)
  --> K1 : ∀ (i : Fin 44) (a : ℕ), I (fun x => vv ‖x i - R a‖ * ψ x ^ 2) (J vv i fun x => R a) ∧ (J l i fun x => R a) ≤ (J vv i fun x => R a) + e i ∧ (J vv i fun x => R a) ≤ (J u i fun x => R a) + e i
  have K2 i j (m:j∈Iio i) := K i (fun x=>x j) (by fun_prop) (by simp [ev,(mem_Iio.1 m).ne]) (ae2 _ _ (mem_Iio.1 m).ne)
  --> K2 : ∀ (i j : Fin 44), j ∈ Iio i → I (fun x => vv ‖x i - x j‖ * ψ x ^ 2) (J vv i fun x => x j) ∧ (J l i fun x => x j) ≤ (J vv i fun x => x j) + e i ∧ (J vv i fun x => x j) ≤ (J u i fun x => x j) + e i
  let E f w := ∑i,((∑j∈Iio i,J f i fun x=>x j)-∑a∈range 13,ch a*J w i fun _=>R a)
  have P f w (a:∀i,∀j∈Iio i,I (fun x=>f ‖x i-x j‖*ψ x^2) (J f i fun x=>x j)) (b:∀i a,I (fun x=>w ‖x i-R a‖*ψ x^2) (J w i fun _=>R a)) : I (fun x=>Pot f w x*ψ x^2) (enn*1+E f w) :=
    ((O.mul enn).add (I.sum univ fun i _=>(I.sum _ (a i)).sub (I.r 13 fun a _=>(b i a).mul (ch a)))).c (fun x=>by simp only [Pot,add_mul,sum_mul,sub_mul,mul_assoc]) rfl
  have PC {f w} (a:Continuous f) (b:Continuous w) := (P f w (fun i j _=>ic a i _ (continuous_apply j)) (fun i a=>ic b i _ continuous_const)).e
  --> PC : ∀ {f w : ℝ → ℝ}, Continuous f → Continuous w → ∫ (x : X), Pot f w x * ψ x ^ 2 = enn * 1 + E f w
  have M f w f' w' (a:∀i,∀j∈Iio i,J f i (fun x=>x j)≤J f' i (fun x=>x j)+e i) (b:∀i a,J w' i (fun _=>R a)≤J w i (fun _=>R a)+e i) : E f w≤E f' w'+∑i,88*e i := by
    simp only [E]; rw [←sum_add_distrib]; refine sum_le_sum fun i _=>?_
    --> i : Fin 44;  x✝ : i ∈ univ
    --> ⊢ ((∑ j < i, J f i fun x => x j) - ∑ a ∈ range 13, ch a * J w i fun x => R a) ≤ ((∑ j < i, J f' i fun x => x j) - ∑ a ∈ range 13, ch a * J w' i fun x => R a) + 88 * e i
    have A := sum_le_sum (a i)
    --> A : (∑ i_1 < i, J f i fun x => x i_1) ≤ ∑ i_1 < i, ((J f' i fun x => x i_1) + e i)
    have B := sum_le_sum (s:=range 13) fun a m=>mul_le_mul_of_nonneg_left (b i a) (show 0≤ch a by have := mem_range.1 m; /-> this : a < 13 -/ interval_cases a <;> norm_num [ch])
    --> B : (∑ i_1 ∈ range 13, ch i_1 * J w' i fun x => R i_1) ≤ ∑ i_1 ∈ range 13, ch i_1 * ((J w i fun x => R i_1) + e i)
    have z : ∑a∈range 13,ch a=44 := by norm_num [sum_range_succ,ch]
    simp only [mul_add,sum_add_distrib,←sum_mul,z,sum_const,Fin.card_Iio,nsmul_eq_mul] at A B
    --> A : (∑ i_1 < i, J f i fun x => x i_1) ≤ (∑ x < i, J f' i fun x_1 => x_1 x) + ↑↑i * e i
    --> B : (∑ i_1 ∈ range 13, ch i_1 * J w' i fun x => R i_1) ≤ (∑ x ∈ range 13, ch x * J w i fun x_1 => R x) + 44 * e i
    have : (i.val:ℝ)*e i≤44*e i := mul_le_mul_of_nonneg_right (by exact_mod_cast i.2.le) (by simp only [e]; /-> ⊢ 0 ≤ 1e-6 * (1 + 4 * T ψ i) -/ linarith [t0 i])
    linarith
  have A := M l u vv vv (fun i j m=>(K2 i j m).2.1) fun i a=>(K1 i a).2.2
  --> A : E l u ≤ E vv vv + ∑ i, 88 * e i
  have B := M vv vv u l (fun i j m=>(K2 i j m).2.2) fun i a=>(K1 i a).2.1
  --> B : E vv vv ≤ E u l + ∑ i, 88 * e i
  have C : Sys.energy ψ=_ := ((((I.sum univ fun i _=>h.t i).mul (1/2)).add (P vv vv (fun i j m=>(K2 i j m).1) fun i a=>(K1 i a).1)).c (fun x=>by
    --> x : X
    --> ⊢ kinetic Sys.mass ψ x + Sys.potential x * ψ x ^ 2 = 1 / 2 * ∑ i, ∑ k, d ψ i k x ^ 2 + Pot vv vv x * ψ x ^ 2
    rw [pot,add_left_inj]; simp only [kinetic,Sys,screened,d,ev,mul_sum]; sring) rfl).e
  --> C : Sys.energy ψ = 1 / 2 * ∑ i, T ψ i + (enn * 1 + E vv vv)
  rw [C,PC L.1 U.1,PC U.1 L.1]
  --> ⊢ 0.4996 * ∑ i, T ψ i + (enn * 1 + E l u) - 4e-3 ≤ 1 / 2 * ∑ i, T ψ i + (enn * 1 + E vv vv) ∧ 1 / 2 * ∑ i, T ψ i + (enn * 1 + E vv vv) ≤ 0.5004 * ∑ i, T ψ i + (enn * 1 + E u l) + 4e-3
  simp only [e,←mul_sum,sum_add_distrib,sum_const,card_univ,Fintype.card_fin,nsmul_eq_mul,Nat.cast_ofNat] at A B
  --> A : E l u ≤ E vv vv + 88 * (1e-6 * (44 * 1 + 4 * ∑ i, T ψ i))
  --> B : E vv vv ≤ E u l + 88 * (1e-6 * (44 * 1 + 4 * ∑ i, T ψ i))
  have := sum_nonneg (s:=univ) fun i _=>t0 i
  --> this : 0 ≤ ∑ i, T ψ i
  constructor <;> linarith
structure Cell (r:ℝ) (i:ℕ) : Prop where
  n : i<ng+1
  p : 0≤gr i
  l : gr i≤r
  u : i<ng → r≤gr (i+1)
lemma cell (F:Facts) {r} (h:0≤r) : ∃i,Cell r i := by
  have (n:ℕ) : ∃i,i<n+1 ∧ gr i≤r ∧ (i<n → r≤gr (i+1)) := by
    induction n with
    --> ⊢ ∃ i < 0 + 1, gr i ≤ r ∧ (i < 0 → r ≤ gr (i + 1))
    | zero => exact ⟨0,by simp [F.1.1,h]⟩
    | succ n H =>
      --> H : ∃ i < n + 1, gr i ≤ r ∧ (i < n → r ≤ gr (i + 1))
      --> ⊢ ∃ i < n + 1 + 1, gr i ≤ r ∧ (i < n + 1 → r ≤ gr (i + 1))
      obtain ⟨i,a,b,c⟩ := H
      --> i : ℕ;  a : i < n + 1;  b : gr i ≤ r;  c : i < n → r ≤ gr (i + 1)
      rcases le_total (gr (n+1)) r with k|k
      --> k : gr (n + 1) ≤ r
      · exact ⟨n+1,by simp [k]⟩
      --> k : r ≤ gr (n + 1)
      · refine ⟨i,by omega,b,fun _=>?_⟩
        --> ⊢ r ≤ gr (i + 1)
        by_cases e:i=n
        --> e : i = n
        · rwa [e]
        --> e : ¬i = n
        · exact c (by omega)
  obtain ⟨i,a,b,c⟩ := this ng
  --> i : ℕ;  a : i < ng + 1;  b : gr i ≤ r;  c : i < ng → r ≤ gr (i + 1)
  refine ⟨i,a,?_,b,c⟩
  --> ⊢ 0 ≤ gr i
  cases i with
  --> a : 0 < ng + 1;  b : gr 0 ≤ r;  c : 0 < ng → r ≤ gr (0 + 1)  ⊢ 0 ≤ gr 0
  | zero => exact F.1.1.ge
  --> a : i + 1 < ng + 1;  b : gr (i + 1) ≤ r;  c : i + 1 < ng → r ≤ gr (i + 1 + 1)  ⊢ 0 ≤ gr (i + 1)
  | succ i => exact (F.2.1 i (by omega)).le
section
variable {r:ℝ} {i:ℕ} (h:Cell r i)
include h
lemma Cell.b {a} (p:0<a) (c) : lo c a i≤c*exp (-a*r^2) ∧ c*exp (-a*r^2)≤hi c a i := by
  obtain ⟨_,z,l,u⟩ := h
  --> n✝ : i < ng + 1;  z : 0 ≤ gr i;  l : gr i ≤ r;  u : i < ng → r ≤ gr (i + 1)
  have := z.trans l
  --> this : 0 ≤ r
  have A : exp (-a*r^2)≤eh a i := by simp only [eh,neg_mul]; /-> ⊢ rexp (-(a * r ^ 2)) ≤ rexp (-(a * gr i ^ 2)) -/ gcongr
  have B : el a i≤exp (-a*r^2) := by
    unfold el; split_ifs with k
    --> k : i < ng  ⊢ eh a (i + 1) ≤ rexp (-a * r ^ 2)
    · have := u k; simp only [eh,neg_mul]; /-> this : r ≤ gr (i + 1)  ⊢ rexp (-(a * gr (i + 1) ^ 2)) ≤ rexp (-(a * r ^ 2)) -/ gcongr
    --> k : ¬i < ng  ⊢ 0 ≤ rexp (-a * r ^ 2)
    · positivity
  unfold lo hi; /-> ⊢ (if 0 ≤ c then c * el a i else c * eh a i) ≤ c * rexp (-a * r ^ 2) ∧ c * rexp (-a * r ^ 2) ≤ if 0 ≤ c then c * eh a i else c * el a i -/ split_ifs <;> constructor <;> nlinarith
lemma Cell.s {n} {a:ℕ→ℝ} (p:∀t<n,0<a t) (c:ℕ→ℝ) : ∑t∈range n,lo (c t) (a t) i≤GS n c a r ∧ GS n c a r≤∑t∈range n,hi (c t) (a t) i :=
  ⟨sum_le_sum fun t m=>(h.b (p t (mem_range.1 m)) _).1,sum_le_sum fun t m=>(h.b (p t (mem_range.1 m)) _).2⟩
lemma Cell.tail {n} {a:ℕ→ℝ} (p:∀t<n,0<a t) (c:ℕ→ℝ) : r^2*|GS n c a r|≤∑t∈range n,|c t| *(2/a t*eh (a t/2) i) := by
  refine (mul_le_mul_of_nonneg_left (abs_sum_le_sum_abs _ _) (sq_nonneg r)).trans ?_
  --> ⊢ r ^ 2 * ∑ i ∈ range n, |c i * rexp (-a i * r ^ 2)| ≤ ∑ t ∈ range n, |c t| * (2 / a t * eh (a t / 2) i)
  rw [mul_sum]; refine sum_le_sum fun t m=>?_
  --> t : ℕ;  m : t ∈ range n  ⊢ r ^ 2 * |c t * rexp (-a t * r ^ 2)| ≤ |c t| * (2 / a t * eh (a t / 2) i)
  have p := p t (mem_range.1 m)
  --> p : 0 < a t
  rw [abs_mul,abs_exp,mul_left_comm]; refine mul_le_mul_of_nonneg_left ?_ (abs_nonneg _)
  --> ⊢ r ^ 2 * rexp (-a t * r ^ 2) ≤ 2 / a t * eh (a t / 2) i
  have : r^2≤2/a t*exp (a t/2*r^2) := by rw [div_mul_eq_mul_div,le_div_iff₀ p]; /-> ⊢ r ^ 2 * a t ≤ 2 * rexp (a t / 2 * r ^ 2) -/ linarith [add_one_le_exp (a t/2*r^2)]
  refine (mul_le_mul_of_nonneg_right this (exp_pos _).le).trans ?_
  --> ⊢ 2 / a t * rexp (a t / 2 * r ^ 2) * rexp (-a t * r ^ 2) ≤ 2 / a t * eh (a t / 2) i
  rw [mul_assoc,←exp_add,eh]; gcongr
  --> ⊢ a t / 2 * r ^ 2 + -a t * r ^ 2 ≤ -(a t / 2) * gr i ^ 2
  nlinarith [pow_le_pow_left₀ h.p h.l 2]
end
lemma vm {r s} (p:0<r) (l:r≤ s) : vv s≤vv r := by simp only [vv,neg_mul]; gcongr
@[fun_prop] lemma gc (n c a) : Continuous (GS n c a) := by unfold GS; fun_prop
lemma isLo (F:Facts) {n} {c a:ℕ→ℝ} (p:∀t<n,0<a t) (H:∀i<ng+1,∑t∈range n,hi (c t) (a t) i≤vl i+0.000001) : Lo (GS n c a) := by
  refine ⟨gc _ _ _,fun r z=>?_⟩
  --> r : ℝ;  z : 0 < r  ⊢ GS n c a r ≤ vv r + 1e-6
  obtain ⟨i,h⟩ := cell F z.le
  --> i : ℕ;  h : Cell r i
  have : vl i≤vv r := by
    unfold vl; split_ifs with k
    --> k : i < ng  ⊢ vv (gr (i + 1)) ≤ vv r
    · exact vm z (h.u k)
    --> k : ¬i < ng  ⊢ 0 ≤ vv r
    · unfold vv; /-> ⊢ 0 ≤ rexp (-0.25 * r) / r -/ positivity
  linarith [H i h.n,(h.s p c).2]
lemma isUp (F:Facts) : Up (GS 25 hc ha) := by
  refine ⟨gc _ _ _,fun r z=>?_⟩
  --> r : ℝ;  z : 0 < r  ⊢ vv r ≤ GS 25 hc ha r + 1e-6 * (1 + 1 / r ^ 2)
  obtain ⟨i,h⟩ := cell F z.le
  --> i : ℕ;  h : Cell r i
  obtain ⟨f1,f2,f3,-,-,-,-,-,-,H,-,-,-,-,P,-⟩ := F
  --> f1 : gr 0 = 0 ∧ 0 < ng ∧ gr 1 ≤ 1e-6 ∧ 0 ≤ ka;  f2 : ∀ i < ng, 0 < gr (i + 1)
  --> f3 : ∀ t < 25, 0 < ha t
  --> H : ∀ i < ng, vv (gr (i + 1)) ≤ ∑ t ∈ range 25, lo (hc t) (ha t) (i + 1) + 1e-6 * (1 + if i + 1 < ng then 1 / gr (i + 1 + 1) ^ 2 else 0)
  --> P : ∀ t < 25, 0 ≤ hc t
  cases i with
  | zero =>
    --> h : Cell r 0
    have l := (h.u f1.2.1).trans f1.2.2.1
    --> l : r ≤ 1e-6
    have : 0≤GS 25 hc ha r := sum_nonneg fun t m=>mul_nonneg (P t (mem_range.1 m)) (exp_pos _).le
    have : vv r≤1/r := by unfold vv; gcongr; rw [exp_le_one_iff]; /-> ⊢ -0.25 * r ≤ 0 -/ linarith
    have : 1/r≤0.000001*(1/r^2) := by field_simp; /-> ⊢ r ≤ 1e-6 -/ linarith
    linarith
  | succ i =>
    --> h : Cell r (i + 1)
    have n : i<ng := by have := h.n; /-> this : i + 1 < ng + 1 -/ omega
    have : (if i+1<ng then 1/gr (i+1+1)^2 else 0)≤1/r^2 := by
      split_ifs with k
      --> k : i + 1 < ng  ⊢ 1 / gr (i + 1 + 1) ^ 2 ≤ 1 / r ^ 2
      · have := h.u k; /-> this : r ≤ gr (i + 1 + 1) -/ gcongr
      --> k : ¬i + 1 < ng  ⊢ 0 ≤ 1 / r ^ 2
      · positivity
    linarith [H i n,vm (f2 i n) h.l,(h.s f3 hc).1]
def wt (a:ℕ) (r:ℝ) : ℝ := if r<rad a then 0.9988 else 0.0001
def Ph (a:ℕ) (r:ℝ) := ∑t∈range nl,GS 6 (pc t a) (fun k=>hm (sb t k) (2*la t)) r
def Q (a:ℕ) (r:ℝ) := 3*GS nf (fc a) fa r-2*(r^2*GS nf (fun t=>fc a t*fa t) fa r)-r^2*GS nf (fc a) fa r^2/wt a r
lemma radc (F:Facts) {a r} (m:a<13) (z:0≤r) : 0≤0.4996*Q a r+Ph a r-ch a*GS 25 hc ha r+ka*wt a r+ta a := by
  obtain ⟨i,h⟩ := cell F z
  --> i : ℕ;  h : Cell r i
  obtain ⟨f1,-,f3,f4,f5,-,f7,-,-,-,H,-⟩ := F
  --> f1 : gr 0 = 0 ∧ 0 < ng ∧ gr 1 ≤ 1e-6 ∧ 0 ≤ ka;  f3 : ∀ t < 25, 0 < ha t
  --> f4 : ∀ t < nl, 0 < la t ∧ 0 ≤ lc t ∧ ∀ k < 6, 0 < sb t k;  f5 : ∀ t < nf, 0 < fa t
  --> f7 : ∀ a < 13, 0 ≤ ch a ∧ ∀ b < 13, a = b ∨ rad a + rad b ≤ √(dd a b)
  --> H : ∀ i < ng + 1, ∀ a < 13, 0 ≤ 0.4996 * (3 * fl a i - 2 * b1 a i - b2 a i / wl a i) + ∑ t ∈ range nl, ∑ k ∈ range 6, lo (pc t a k) (hm (sb t k) (2 * la t)) i - ch a * ∑ t ∈ range 25, hi (hc t) (ha t) i + ka * wl a i + ta a
  have H := H i h.n a m
  --> H : 0 ≤ 0.4996 * (3 * fl a i - 2 * b1 a i - b2 a i / wl a i) + ∑ t ∈ range nl, ∑ k ∈ range 6, lo (pc t a k) (hm (sb t k) (2 * la t)) i - ch a * ∑ t ∈ range 25, hi (hc t) (ha t) i + ka * wl a i + ta a
  have A : fl a i≤_ ∧ _≤fh a i := h.s f5 (fc a)
  --> A : fl a i ≤ GS nf (fc a) fa r ∧ GS nf (fc a) fa r ≤ fh a i
  have ab : |GS nf (fc a) fa r|≤ max (-fl a i) (fh a i) := abs_le'.2 ⟨le_max_of_le_right A.2,le_max_of_le_left (neg_le_neg A.1)⟩
  have B : r^2*GS nf (fun t=>fc a t*fa t) fa r≤b1 a i := by
    unfold b1; split_ifs with k
    --> k : i < ng
    --> ⊢ r ^ 2 * GS nf (fun t => fc a t * fa t) fa r ≤ mx (∑ t ∈ range nf, hi (fc a t * fa t) (fa t) i) i
    · refine (mul_le_mul_of_nonneg_left (h.s f5 _).2 (sq_nonneg r)).trans ?_
      --> ⊢ r ^ 2 * ∑ t ∈ range nf, hi (fc a t * fa t) (fa t) i ≤ mx (∑ t ∈ range nf, hi (fc a t * fa t) (fa t) i) i
      rcases le_total 0 (∑t∈range nf,hi (fc a t*fa t) (fa t) i) with s|s
      --> s : 0 ≤ ∑ t ∈ range nf, hi (fc a t * fa t) (fa t) i
      · exact le_max_of_le_right (mul_le_mul_of_nonneg_right (pow_le_pow_left₀ z (h.u k) 2) s)
      --> s : ∑ t ∈ range nf, hi (fc a t * fa t) (fa t) i ≤ 0
      · exact le_max_of_le_left (mul_le_mul_of_nonpos_right (pow_le_pow_left₀ h.p h.l 2) s)
    --> k : ¬i < ng
    --> ⊢ r ^ 2 * GS nf (fun t => fc a t * fa t) fa r ≤ ∑ t ∈ range nf, |fc a t * fa t| * (2 / fa t * eh (fa t / 2) i)
    · exact (mul_le_mul_of_nonneg_left (le_abs_self _) (sq_nonneg r)).trans (h.tail f5 _)
  have C : r^2*GS nf (fc a) fa r^2≤b2 a i := by
    rw [←sq_abs (GS ..)]; unfold b2; split_ifs with k
    --> k : i < ng  ⊢ r ^ 2 * |GS nf (fc a) fa r| ^ 2 ≤ gr (i + 1) ^ 2 * max (-fl a i) (fh a i) ^ 2
    · have := h.u k; /-> this : r ≤ gr (i + 1) -/ gcongr
    --> k : ¬i < ng
    --> ⊢ r ^ 2 * |GS nf (fc a) fa r| ^ 2 ≤ (∑ t ∈ range nf, |fc a t| * (2 / fa t * eh (fa t / 2) i)) * max (-fl a i) (fh a i)
    · rw [sq (abs _),←mul_assoc]; /-> ⊢ r ^ 2 * |GS nf (fc a) fa r| * |GS nf (fc a) fa r| ≤ … -/ exact mul_le_mul (h.tail f5 _) ab (abs_nonneg _) (le_trans (by positivity) (h.tail f5 _))
  have w0 : 0<wl a i := by unfold wl; /-> ⊢ 0 < if i < ng ∧ gr (i + 1) < rad a then 0.9988 else 1e-4 -/ split_ifs <;> norm_num
  have w : wl a i≤wt a r := by
    unfold wl wt; split_ifs with p q <;> try norm_num
    --> p : i < ng ∧ gr (i + 1) < rad a;  q : ¬r < rad a  ⊢ False
    exact q ((h.u p.1).trans_lt p.2)
  have D := div_le_div₀ (le_trans (by positivity) C) C w0 w
  --> D : r ^ 2 * GS nf (fc a) fa r ^ 2 / wt a r ≤ b2 a i / wl a i
  have E : _≤Ph a r := sum_le_sum fun t m=>(h.s (fun k n=>hp ((f4 t (mem_range.1 m)).2.2 k n) (tw (f4 t (mem_range.1 m)).1)) (pc t a)).1
  --> E : ∑ i_1 ∈ range nl, ∑ t ∈ range 6, lo (pc i_1 a t) (hm (sb i_1 t) (2 * la i_1)) i ≤ Ph a r
  unfold Q
  --> ⊢ 0 ≤ 0.4996 * (3 * GS nf (fc a) fa r - 2 * (r ^ 2 * GS nf (fun t => fc a t * fa t) fa r) - r ^ 2 * GS nf (fc a) fa r ^ 2 / wt a r) + Ph a r - ch a * GS 25 hc ha r + ka * wt a r + ta a
  linarith [A.1,mul_le_mul_of_nonneg_left w f1.2.2.2,mul_le_mul_of_nonneg_left (h.s f3 hc).2 (f7 a m).1]
lemma ws (F:Facts) (y:Space) : ∑a∈range 13,wt a ‖y-R a‖≤1 := by
  by_cases h:∃a∈range 13,‖y-R a‖<rad a
  --> h : ∃ a ∈ range 13, ‖y - R a‖ < rad a
  · obtain ⟨a,m,h⟩ := h
    --> a : ℕ;  m : a ∈ range 13;  h : ‖y - R a‖ < rad a
    rw [←add_sum_erase _ _ m,sum_congr rfl (g:=fun _=>0.0001)]
    --> ⊢ wt a ‖y - R a‖ + ∑ x ∈ (range 13).erase a, 1e-4 ≤ 1
    · rw [sum_const,card_erase_of_mem m]; /-> ⊢ wt a ‖y - R a‖ + (#(range 13) - 1) • 1e-4 ≤ 1 -/ norm_num [wt,h]
    --> ⊢ ∀ x ∈ (range 13).erase a, wt x ‖y - R x‖ = 1e-4
    intro b n
    --> b : ℕ;  n : b ∈ (range 13).erase a  ⊢ wt b ‖y - R b‖ = 1e-4
    have := ((F.2.2.2.2.2.2.1 a (mem_range.1 m)).2 b (mem_range.1 (mem_of_mem_erase n))).resolve_left (ne_of_mem_erase n).symm
    --> this : rad a + rad b ≤ √(dd a b)
    rw [←rd,sqrt_sq (norm_nonneg _)] at this
    --> this : rad a + rad b ≤ ‖R b - R a‖
    have t := dist_triangle_left (R b) (R a) y
    --> t : dist (R b) (R a) ≤ dist y (R b) + dist y (R a)
    simp only [dist_eq_norm] at t
    --> t : ‖R b - R a‖ ≤ ‖y - R b‖ + ‖y - R a‖
    exact if_neg (by linarith)
  --> h : ¬∃ a ∈ range 13, ‖y - R a‖ < rad a
  · rw [sum_congr rfl (g:=fun _=>0.0001) fun a m=>show wt a ‖y-R a‖=_ from if_neg fun k=>h ⟨a,m,k⟩]; /-> ⊢ ∑ x ∈ range 13, 1e-4 ≤ 1 -/ norm_num
lemma pd (F:Facts) (x:X) : ∑i,∑a∈range 13,Ph a ‖x i-R a‖≤(∑i,∑j∈Iio i,GS nl lc la ‖x i-x j‖)+cst := by
  simp only [Ph,GS,cst]
  --> ⊢ ∑ x_1, ∑ a ∈ range 13, ∑ t ∈ range nl, ∑ x_2 ∈ range 6, pc t a x_2 * rexp (-hm (sb t x_2) (2 * la t) * ‖x x_1 - R a‖ ^ 2) ≤ ∑ i, ∑ j < i, ∑ t ∈ range nl, lc t * rexp (-la t * ‖x i - x j‖ ^ 2) + ∑ t ∈ range nl, lc t * (ds t / zz (4 * la t) / 2 + 22)
  simp only [sum_comm (t:=range nl)]
  --> ⊢ ∑ y ∈ range nl, ∑ x_1, ∑ x_2 ∈ range 13, ∑ x_3 ∈ range 6, pc y x_2 x_3 * rexp (-hm (sb y x_3) (2 * la y) * ‖x x_1 - R x_2‖ ^ 2) ≤ ∑ y ∈ range nl, ∑ x_1, ∑ x_2 < x_1, lc y * rexp (-la y * ‖x x_1 - x x_2‖ ^ 2) + …
  rw [←sum_add_distrib]; refine sum_le_sum fun t m=>?_
  --> t : ℕ;  m : t ∈ range nl
  --> ⊢ ∑ x_1, ∑ x_2 ∈ range 13, ∑ x_3 ∈ range 6, pc t x_2 x_3 * rexp (-hm (sb t x_3) (2 * la t) * ‖x x_1 - R x_2‖ ^ 2) ≤ ∑ x_1, ∑ x_2 < x_1, lc t * rexp (-la t * ‖x x_1 - x x_2‖ ^ 2) + …
  obtain ⟨p,l,b⟩ := F.2.2.2.1 t (mem_range.1 m)
  --> p : 0 < la t;  l : 0 ≤ lc t;  b : ∀ k < 6, 0 < sb t k
  let u z := ∑i,g (2*la t) (x i) z
  let s z := ∑a∈range 13,∑k∈range 6,sc t a k*g (sb t k) (R a) z
  have A := (I.sum univ fun i _=>I.sum univ fun j _=>igg p (x j) (x i)).c (h:=fun z=>u z*u z) (fun z=>by simp only [u,sum_mul_sum]; sring) rfl
  --> A : I (fun z => u z * u z) (∑ i, ∑ i_1, zz (4 * la t) * g (la t) (x i_1) (x i))
  have B := (I.sum univ fun i _=>I.r 13 fun a _=>I.r 6 fun k m=>(ig2 (b k m) (tw p) (R a) (x i)).mul (sc t a k)).c (h:=fun z=>u z*s z) (fun z=>by simp only [u,s,sum_mul]; simp only [mul_sum]; sring) rfl
  --> B : I (fun z => u z * s z) (∑ i, ∑ i_1 ∈ range 13, ∑ i_2 ∈ range 6, sc t i_1 i_2 * (zz (sb t i_2 + 2 * la t) * g (hm (sb t i_2) (2 * la t)) (R i_1) (x i)))
  have C : I (fun z=>s z*s z) (ds t) := (I.r 13 fun a _=>I.r 6 fun k m=>I.r 13 fun c _=>I.r 6 fun l n=>(ig2 (b k m) (b l n) (R a) (R c)).mul (sc t a k*sc t c l)).c (fun z=>by simp only [s,sum_mul]; simp only [mul_sum]; sring) (by simp only [ds,g,rd])
  have H := (B.mul 2).le (A.add C) fun z=>by nlinarith [sq_nonneg (u z-s z)]
  --> H : 2 * ∑ i, ∑ i_1 ∈ range 13, ∑ i_2 ∈ range 6, sc t i_1 i_2 * (zz (sb t i_2 + 2 * la t) * g (hm (sb t i_2) (2 * la t)) (R i_1) (x i)) ≤ ∑ i, ∑ i_1, zz (4 * la t) * g (la t) (x i_1) (x i) + ds t
  simp only [←mul_sum] at H
  --> H : … ≤ zz (4 * la t) * ∑ i, ∑ i_1, g (la t) (x i_1) (x i) + ds t
  rw [half _ fun i j=>gs ..] at H
  --> H : … ≤ zz (4 * la t) * (2 * ∑ i, ∑ j < i, g (la t) (x j) (x i) + ∑ i, g (la t) (x i) (x i)) + ds t
  have e : ∑i,g (la t) (x i) (x i)=44 := by simp [g]
  rw [e] at H
  --> H : … ≤ zz (4 * la t) * (… + 44) + ds t
  have z : 0<zz (4*la t) := zp (by positivity)
  convert! mul_le_mul_of_nonneg_left H (show 0≤lc t/zz (4*la t)/2 by positivity) using 1
  --> ⊢ … = lc t / zz (4 * la t) / 2 * (2 * ∑ i, ∑ i_1 ∈ range 13, ∑ i_2 ∈ range 6, sc t i_1 i_2 * (zz (sb t i_2 + 2 * la t) * g (hm (sb t i_2) (2 * la t)) (R i_1) (x i)))
  · simp only [mul_sum,pc,g]; /-> ⊢ ∑ x_1, ∑ x_2 ∈ range 13, ∑ x_3 ∈ range 6, lc t * (sc t x_2 x_3 * zz (sb t x_3 + 2 * la t) / zz (4 * la t)) * … = ∑ x_1, ∑ x_2 ∈ range 13, ∑ i ∈ range 6, lc t / zz (4 * la t) / 2 * (2 * (sc t x_2 i * (zz (sb t i + 2 * la t) * rexp (-hm (sb t i) (2 * la t) * ‖x x_1 - R x_2‖ ^ 2)))) -/ sring
  --> ⊢ … = lc t / zz (4 * la t) / 2 * (zz (4 * la t) * (2 * ∑ i, ∑ j < i, g (la t) (x j) (x i) + 44) + ds t)
  · simp only [←mul_sum,g]; generalize zz (4*la t)=Z at z ⊢; field_simp; /-> Z : ℝ;  z : 0 < Z  ⊢ lc t * ((∑ x_1, ∑ x_2 < x_1, rexp (-(la t * ‖x x_1 - x x_2‖ ^ 2))) * Z * 2 + (ds t + Z * 2 * 22)) = lc t * (Z * ((∑ x_1, ∑ x_2 < x_1, rexp (-(la t * ‖x x_1 - x x_2‖ ^ 2))) * 2 + 44) + ds t) -/ ring
lemma lower (F:Facts) {ψ} (s:Sys.IsState ψ) : enn-cst-44*(ka+∑a∈range 13,ta a)-0.004≤Sys.energy ψ := by
  have h : Nice ψ := ⟨s.1,s.2.1⟩
  have ⟨f1,_,_,f4,f5,_,_,f8,_⟩ := F
  --> f1 : gr 0 = 0 ∧ 0 < ng ∧ gr 1 ≤ 1e-6 ∧ 0 ≤ ka;  left✝³ : ∀ i < ng, 0 < gr (i + 1)
  --> left✝² : ∀ t < 25, 0 < ha t;  f4 : ∀ t < nl, 0 < la t ∧ 0 ≤ lc t ∧ ∀ k < 6, 0 < sb t k
  --> f5 : ∀ t < nf, 0 < fa t;  left✝¹ : ∀ p < 90, 0 < ex p
  --> left✝ : ∀ a < 13, 0 ≤ ch a ∧ ∀ b < 13, a = b ∨ rad a + rad b ≤ √(dd a b)
  --> f8 : ∀ i < ng + 1, ∑ t ∈ range nl, hi (lc t) (la t) i ≤ vl i + 1e-6
  have S := (sandwich h s.2.2.2 (isLo F (fun t m=>(f4 t m).1) f8) (isUp F)).1
  --> S : (0.4996 * ∑ i, T ψ i + ∫ (x : X), Pot (GS nl lc la) (GS 25 hc ha) x * ψ x ^ 2) - 4e-3 ≤ Sys.energy ψ
  have O : I (fun x=>ψ x^2) 1 := ⟨by simpa [sq] using h.i1 h.s.continuous,s.2.2.2⟩
  have H i a : ∃u:X→ℝ,I u 0 ∧ ∀x,Q a ‖x i-R a‖*ψ x^2≤wt a ‖x i-R a‖*(∑k,d ψ i k x^2)+u x := by
    obtain ⟨u,p,q⟩ := h.radial i (c:=fun _=>R a) continuous_const (by simp) (f:=fun s=>∑t∈range nf,fc a t*exp (-fa t*s)) (f':=fun s=>-∑t∈range nf,fc a t*fa t*exp (-fa t*s)) (fun s _=>by
      --> s : ℝ;  x✝ : 0 ≤ s
      --> ⊢ HasDerivAt (fun s => ∑ t ∈ range nf, fc a t * rexp (-fa t * s)) (-∑ t ∈ range nf, fc a t * fa t * rexp (-fa t * s)) s
      rw [←sum_neg_distrib]
      --> ⊢ HasDerivAt … (∑ x ∈ range nf, -(fc a x * fa x * rexp (-fa x * s))) s
      exact HasDerivAt.fun_sum fun t _=>(((hasDerivAt_id' s).const_mul (-fa t)).exp.const_mul (fc a t)).congr_deriv (by ring)) (by fun_prop) (w:=fun x=>wt a ‖x i-R a‖) (fun x=>by unfold wt; /-> x : X  ⊢ 0 < if ‖x i - R a‖ < rad a then 0.9988 else 1e-4 -/ split_ifs <;> norm_num)
    --> u : X → ℝ;  p : I u 0
    --> q : ∀ (x : X), (3 * ∑ t ∈ range nf, fc a t * rexp (-fa t * ‖x i - R a‖ ^ 2) + 2 * ‖x i - R a‖ ^ 2 * -∑ t ∈ range nf, fc a t * fa t * rexp (-fa t * ‖x i - R a‖ ^ 2) - ‖x i - R a‖ ^ 2 * (∑ t ∈ range nf, fc a t * rexp (-fa t * ‖x i - R a‖ ^ 2)) ^ 2 / wt a ‖x i - R a‖) * ψ x ^ 2 ≤ wt a ‖x i - R a‖ * ∑ k, d ψ i k x ^ 2 + u x
    exact ⟨u,p,fun x=>by simp only [Q,GS]; /-> x : Fin 44 → Space  ⊢ (3 * ∑ t ∈ range nf, fc a t * rexp (-fa t * ‖x i - R a‖ ^ 2) - 2 * (‖x i - R a‖ ^ 2 * ∑ x_1 ∈ range nf, fc a x_1 * fa x_1 * rexp (-fa x_1 * ‖x i - R a‖ ^ 2)) - ‖x i - R a‖ ^ 2 * (∑ t ∈ range nf, fc a t * rexp (-fa t * ‖x i - R a‖ ^ 2)) ^ 2 / wt a ‖x i - R a‖) * ψ x ^ 2 ≤ … -/ linear_combination q x⟩
  choose u p q using H
  --> u : Fin 44 → ℕ → X → ℝ;  p : ∀ (i : Fin 44) (a : ℕ), I (u i a) 0
  --> q : ∀ (i : Fin 44) (a : ℕ) (x : Fin 44 → Space), Q a ‖x i - R a‖ * ψ x ^ 2 ≤ wt a ‖x i - R a‖ * ∑ k, d ψ i k x ^ 2 + u i a x
  have := (O.mul (enn-cst-44*(ka+∑a∈range 13,ta a))).le (((I.sum univ fun i _=>(h.t i).add (I.r 13 fun a _=>p i a)).mul 0.4996).add (.of (h.i (V:=Pot (GS nl lc la) (GS 25 hc ha)) (by unfold Pot; fun_prop)))) fun x=>by
    --> x : Fin 44 → Space
    --> ⊢ (enn - cst - 44 * (ka + ∑ a ∈ range 13, ta a)) * ψ x ^ 2 ≤ 0.4996 * ∑ i, (∑ k, d ψ i k x ^ 2 + ∑ i_1 ∈ range 13, u i i_1 x) + Pot (GS nl lc la) (GS 25 hc ha) x * ψ x ^ 2
    have A i : 0≤0.4996*((∑k,d ψ i k x^2)+∑a∈range 13,u i a x)+((∑a∈range 13,Ph a ‖x i-R a‖)-(∑a∈range 13,ch a*GS 25 hc ha ‖x i-R a‖)+ka+∑a∈range 13,ta a)*ψ x^2 := by
      have a := sum_le_sum (s:=range 13) fun a _=>q i a x
      --> a : ∑ i_1 ∈ range 13, Q i_1 ‖x i - R i_1‖ * ψ x ^ 2 ≤ ∑ i_1 ∈ range 13, (wt i_1 ‖x i - R i_1‖ * ∑ k, d ψ i k x ^ 2 + u i i_1 x)
      have b := sum_nonneg (s:=range 13) fun a m=>radc F (mem_range.1 m) (norm_nonneg (x i-R a))
      --> b : 0 ≤ ∑ i_1 ∈ range 13, (0.4996 * Q i_1 ‖x i - R i_1‖ + Ph i_1 ‖x i - R i_1‖ - ch i_1 * GS 25 hc ha ‖x i - R i_1‖ + ka * wt i_1 ‖x i - R i_1‖ + ta i_1)
      simp only [sum_add_distrib,sum_sub_distrib,←sum_mul,←mul_sum] at a b
      --> a : (∑ i_1 ∈ range 13, Q i_1 ‖x i - R i_1‖) * ψ x ^ 2 ≤ (∑ i_1 ∈ range 13, wt i_1 ‖x i - R i_1‖) * ∑ k, d ψ i k x ^ 2 + ∑ x_1 ∈ range 13, u i x_1 x
      --> b : 0 ≤ 0.4996 * ∑ i_1 ∈ range 13, Q i_1 ‖x i - R i_1‖ + ∑ x_1 ∈ range 13, Ph x_1 ‖x i - R x_1‖ - ∑ x_1 ∈ range 13, ch x_1 * GS 25 hc ha ‖x i - R x_1‖ + ka * ∑ i_1 ∈ range 13, wt i_1 ‖x i - R i_1‖ + ∑ x ∈ range 13, ta x
      have w := sub_nonneg.2 (ws F (x i))
      --> w : 0 ≤ 1 - ∑ a ∈ range 13, wt a ‖x i - R a‖
      linarith [mul_nonneg b (sq_nonneg (ψ x)),mul_nonneg w (show 0≤∑k,d ψ i k x^2 by positivity),mul_nonneg (mul_nonneg w f1.2.2.2) (sq_nonneg (ψ x))]
    have B := sum_nonneg (s:=univ) fun i _=>A i
    --> B : 0 ≤ ∑ i, (0.4996 * (∑ k, d ψ i k x ^ 2 + ∑ a ∈ range 13, u i a x) + (∑ a ∈ range 13, Ph a ‖x i - R a‖ - ∑ a ∈ range 13, ch a * GS 25 hc ha ‖x i - R a‖ + ka + ∑ a ∈ range 13, ta a) * ψ x ^ 2)
    simp only [Pot,sum_add_distrib,sum_sub_distrib,←sum_mul,←mul_sum,sum_const,card_univ,Fintype.card_fin,nsmul_eq_mul,Nat.cast_ofNat] at B ⊢
    --> B : 0 ≤ 0.4996 * (∑ x_1, ∑ k, d ψ x_1 k x ^ 2 + ∑ x_1, ∑ a ∈ range 13, u x_1 a x) + (∑ x_1, ∑ a ∈ range 13, Ph a ‖x x_1 - R a‖ - ∑ x_1, ∑ a ∈ range 13, ch a * GS 25 hc ha ‖x x_1 - R a‖ + 44 * ka + 44 * ∑ a ∈ range 13, ta a) * ψ x ^ 2
    --> ⊢ … ≤ 0.4996 * (∑ x_1, ∑ k, d ψ x_1 k x ^ 2 + ∑ x_1, ∑ i ∈ range 13, u x_1 i x) + (enn + (∑ x_1, ∑ j < x_1, GS nl lc la ‖x x_1 - x j‖ - ∑ x_1, ∑ a ∈ range 13, ch a * GS 25 hc ha ‖x x_1 - R a‖)) * ψ x ^ 2
    linarith [mul_le_mul_of_nonneg_right (pd F x) (sq_nonneg (ψ x))]
  --> this : (enn - cst - 44 * (ka + ∑ a ∈ range 13, ta a)) * 1 ≤ 0.4996 * ∑ i, (T ψ i + ∑ i ∈ range 13, 0) + ∫ (x : X), Pot (GS nl lc la) (GS 25 hc ha) x * ψ x ^ 2
  simp only [sum_const_zero,add_zero] at this
  --> this : … ≤ 0.4996 * ∑ x, T ψ x + …
  linarith
section
variable {ι:Type} [Fintype ι] [DecidableEq ι] (sp:ι→ℕ)
def sg (σ:Equiv.Perm ι) : ℝ := if ∀i,sp (σ i)=sp i then ((Equiv.Perm.sign σ:ℤ):ℝ) else 0
lemma sgs {σ} (h:sg sp σ≠0) : ∀i,sp (σ i)=sp i := by by_contra k; exact h (if_neg k)
lemma sgw (σ) {i j} (n:i≠j) (e:sp i=sp j) : sg sp (σ*Equiv.swap i j)= -sg sp σ := by
  have a k : sp (Equiv.swap i j k)=sp k := by rw [Equiv.swap_apply_def]; split_ifs <;> simp_all
  have : (∀k,sp ((σ*Equiv.swap i j) k)=sp k)↔∀k,sp (σ k)=sp k := ⟨fun h k=>by simpa [a] using h (Equiv.swap i j k),fun h k=>by simp [h,a]⟩
  simp only [sg,this]; split_ifs <;> simp [n]
def NN := ∑σ,sg sp σ^2
lemma NNp : 0<NN sp := sum_pos' (fun _ _=>sq_nonneg _) ⟨1,mem_univ _,by simp [sg]⟩
def Det (f:ι→ι→Space→ℝ) (x:ι→Space) := ∑σ,sg sp σ*∏i,f i (σ i) (x i)
lemma anti (f:ι→Space→ℝ) {i j} (n:i≠j) (e:sp i=sp j) (x:ι→Space) : Det sp (fun _=>f) (x∘Equiv.swap i j)= -Det sp (fun _=>f) x := by
  unfold Det
  --> ⊢ ∑ σ, sg sp σ * ∏ i_1, (fun x => f) i_1 (σ i_1) ((x ∘ ⇑(Equiv.swap i j)) i_1) = -∑ σ, sg sp σ * ∏ i, (fun x => f) i (σ i) (x i)
  rw [←Equiv.sum_comp (Equiv.mulRight (Equiv.swap i j)),←sum_neg_distrib]
  --> ⊢ ∑ i_1, sg sp ((Equiv.mulRight (Equiv.swap i j)) i_1) * ∏ i_2, (fun x => f) i_2 (((Equiv.mulRight (Equiv.swap i j)) i_1) i_2) ((x ∘ ⇑(Equiv.swap i j)) i_2) = ∑ x_1, -(sg sp x_1 * ∏ i, (fun x => f) i (x_1 i) (x i))
  refine sum_congr rfl fun σ _=>?_
  --> σ : Equiv.Perm ι;  x✝ : σ ∈ univ
  --> ⊢ sg sp ((Equiv.mulRight (Equiv.swap i j)) σ) * ∏ i_1, (fun x => f) i_1 (((Equiv.mulRight (Equiv.swap i j)) σ) i_1) ((x ∘ ⇑(Equiv.swap i j)) i_1) = -(sg sp σ * ∏ i, (fun x => f) i (σ i) (x i))
  rw [←Equiv.prod_comp (Equiv.swap i j)]; /-> ⊢ … * ∏ i_1, (fun x => f) ((Equiv.swap i j) i_1) (… ((Equiv.swap i j) i_1)) ((x ∘ ⇑(Equiv.swap i j)) ((Equiv.swap i j) i_1)) = … -/ simp [sgw sp σ n e]
lemma dI (f:ι→ι→Space→ℝ) (w:ι→Space→ℝ) (M:ι→ι→ι→ℝ) (h:∀i a b,I (fun y=>w i y*(f i a y*f i b y)) (M i a b)) :
    I (fun x:ι→Space=>(∏i,w i (x i))*Det sp f x^2) (∑σ,∑τ,sg sp σ*sg sp τ*∏i,M i (σ i) (τ i)) := by
  have (σ τ:Equiv.Perm ι) : I (fun x:ι→Space=>∏i,w i (x i)*(f i (σ i) (x i)*f i (τ i) (x i))) (∏i,M i (σ i) (τ i)) :=
    ⟨Integrable.fintype_prod fun i=>(h i _ _).i,(integral_fintype_prod_volume_eq_prod fun i y=>w i y*(f i (σ i) y*f i (τ i) y)).trans (prod_congr rfl fun i _=>(h i _ _).e)⟩
  refine (I.sum univ fun σ _=>I.sum univ fun τ _=>(this σ τ).mul (sg sp σ*sg sp τ)).c (fun x=>?_) rfl
  --> x : ι → Space
  --> ⊢ (∏ i, w i (x i)) * Det sp f x ^ 2 = ∑ i, ∑ i_1, sg sp i * sg sp i_1 * ∏ i_2, w i_2 (x i_2) * (f i_2 (i i_2) (x i_2) * f i_2 (i_1 i_2) (x i_2))
  rw [Det,sq,sum_mul_sum]; simp only [mul_sum,prod_mul_distrib]; /-> ⊢ ∑ x_1, ∑ i, (∏ i, w i (x i)) * ((sg sp x_1 * ∏ i, f i (x_1 i) (x i)) * (sg sp i * ∏ i_1, f i_1 (i i_1) (x i_1))) = ∑ x_1, ∑ x_2, sg sp x_1 * sg sp x_2 * ((∏ i, w i (x i)) * ((∏ x_3, f x_3 (x_1 x_3) (x x_3)) * ∏ x_3, f x_3 (x_2 x_3) (x x_3))) -/ sring
lemma two (σ τ:Equiv.Perm ι) (i j) (h:∀k,k≠i→k≠j→σ k=τ k) : τ=σ ∨ τ=σ*Equiv.swap i j := by
  obtain ⟨a,A⟩ := σ.surjective (τ i)
  obtain ⟨b,B⟩ := σ.surjective (τ j)
  have t := τ.injective
  have s := σ.injective
  have : a=i∨a=j := by grind
  have : b=i∨b=j := by grind
  by_cases e:a=i
  · left; ext k; have := h k; have := @t i j; by_cases k=i <;> by_cases k=j <;> grind
  · right; ext k; simp only [Equiv.Perm.mul_apply,Equiv.swap_apply_def]; grind
def ON (f:ι→Space→ℝ) (S:ι→ι→ℝ) := (∀a b,I (fun y=>f a y*f b y) (if a=b then 1 else S a b)) ∧ ∀a b,a≠b→sp a=sp b→S a b=0
lemma kill {σ τ} {m:ι→ℝ} (k) (h:sp ((σ:Equiv.Perm ι) k)=sp ((τ:Equiv.Perm ι) k)→m k=0) : sg sp σ*sg sp τ*∏i,m i=0 := by
  by_cases a:sg sp σ=0
  --> a : sg sp σ = 0
  · simp [a]
  --> a : ¬sg sp σ = 0
  by_cases b:sg sp τ=0
  --> b : sg sp τ = 0
  · simp [b]
  --> b : ¬sg sp τ = 0
  rw [prod_eq_zero (mem_univ k) (h (by rw [sgs sp a,sgs sp b])),mul_zero]
variable {S:ι→ι→ℝ} {f:ι→Space→ℝ} (ho:ON sp f S)
include ho
lemma d1I (u:ι→Space→ℝ) (w:Space→ℝ) {M:ι→ι→ℝ} (h:∀a b,I (fun y=>w y*(u a y*u b y)) (M a b)) (i) :
    I (fun x:ι→Space=>w (x i)*Det sp (fun k=>if k=i then u else f) x^2) (∑σ,sg sp σ^2*M (σ i) (σ i)) := by
  refine (dI sp (fun k=>if k=i then u else f) (fun k y=>if k=i then w y else 1) (fun k a b=>if k=i then M a b else if a=b then 1 else S a b) fun k a b=>?_).c (by simp) (sum_congr rfl fun σ _=>?_)
  --> k a b : ι
  --> ⊢ I (fun y => (if k = i then w y else 1) * ((if k = i then u else f) a y * (if k = i then u else f) b y)) (if k = i then M a b else if a = b then 1 else S a b)
  · by_cases e:k=i <;> simp [e,h,ho.1 a b]
  --> σ : Equiv.Perm ι;  x✝ : σ ∈ univ
  --> ⊢ sg sp σ ^ 2 * M (σ i) (σ i) = ∑ τ, sg sp σ * sg sp τ * ∏ i_1, if i_1 = i then M (σ i_1) (τ i_1) else if σ i_1 = τ i_1 then 1 else S (σ i_1) (τ i_1)
  rw [Fintype.sum_eq_single σ]
  --> ⊢ sg sp σ ^ 2 * M (σ i) (σ i) = sg sp σ * sg sp σ * ∏ i_1, if i_1 = i then M (σ i_1) (σ i_1) else if σ i_1 = σ i_1 then 1 else S (σ i_1) (σ i_1)
  · simp [sq]
  --> ⊢ ∀ (x : Equiv.Perm ι), x ≠ σ → (sg sp σ * sg sp x * ∏ i_1, if i_1 = i then M (σ i_1) (x i_1) else if σ i_1 = x i_1 then 1 else S (σ i_1) (x i_1)) = 0
  intro τ n
  --> τ : Equiv.Perm ι;  n : τ ≠ σ
  --> ⊢ (sg sp σ * sg sp τ * ∏ i_1, if i_1 = i then M (σ i_1) (τ i_1) else if σ i_1 = τ i_1 then 1 else S (σ i_1) (τ i_1)) = 0
  have : ∃k,k≠i∧σ k≠τ k := by
    by_contra! c
    --> c : ∀ (k : ι), k ≠ i → σ k = τ k  ⊢ False
    rcases two σ τ i i fun k a _=>c k a with e|e
    --> e : τ = σ
    · exact n e
    --> e : τ = σ * Equiv.swap i i
    · exact n (by rw [e]; ext; /-> ⊢ (σ * Equiv.swap i i) x✝ = σ x✝ -/ simp)
  obtain ⟨k,a,b⟩ := this
  --> k : ι;  a : k ≠ i;  b : σ k ≠ τ k
  exact kill sp k fun e=>by simp [a,b,ho.2 _ _ b e]
lemma d2I (w:Space→ℝ) {M:ι→ι→ℝ} (h:∀a b,I (fun y=>w y*(f a y*f b y)) (M a b)) {i j} (n:i≠j) :
    I (fun x:ι→Space=>w (x i)*w (x j)*Det sp (fun _=>f) x^2) (∑σ,sg sp σ^2*(M (σ i) (σ i)*M (σ j) (σ j)-if sp (σ i)=sp (σ j) then M (σ i) (σ j)*M (σ j) (σ i) else 0)) := by
  refine (dI sp (fun _=>f) (fun k y=>if k=i∨k=j then w y else 1) (fun k a b=>if k=i∨k=j then M a b else if a=b then 1 else S a b) fun k a b=>?_).c (fun x=>?_) (sum_congr rfl fun σ _=>?_)
  --> k a b : ι
  --> ⊢ I (fun y => (if k = i ∨ k = j then w y else 1) * (f a y * f b y)) (if k = i ∨ k = j then M a b else if a = b then 1 else S a b)
  · by_cases e:k=i∨k=j <;> simp [e,h,ho.1 a b]
  --> x : ι → Space  ⊢ … = (∏ i_1, if i_1 = i ∨ i_1 = j then w (x i_1) else 1) * Det sp (fun x => f) x ^ 2
  · rw [Fintype.prod_eq_mul i j n (by intro k h; simp [h])]; /-> ⊢ … = ((if i = i ∨ i = j then w (x i) else 1) * if j = i ∨ j = j then w (x j) else 1) * Det sp (fun x => f) x ^ 2 -/ simp
  --> σ : Equiv.Perm ι;  x✝ : σ ∈ univ
  --> ⊢ … = ∑ τ, sg sp σ * sg sp τ * ∏ i_1, if i_1 = i ∨ i_1 = j then M (σ i_1) (τ i_1) else if σ i_1 = τ i_1 then 1 else S (σ i_1) (τ i_1)
  by_cases z:sg sp σ=0
  --> z : sg sp σ = 0
  · simp [z]
  --> z : ¬sg sp σ = 0
  have s := sgs sp z
  --> s : ∀ (i : ι), sp (σ i) = sp i
  rw [Fintype.sum_eq_add σ (σ*Equiv.swap i j) (by simp [n])]
  --> ⊢ … = (sg sp σ * sg sp σ * ∏ i_1, if i_1 = i ∨ i_1 = j then M (σ i_1) (σ i_1) else if σ i_1 = σ i_1 then 1 else S (σ i_1) (σ i_1)) + sg sp σ * sg sp (σ * Equiv.swap i j) * ∏ i_1, if i_1 = i ∨ i_1 = j then M (σ i_1) ((σ * Equiv.swap i j) i_1) else if σ i_1 = (σ * Equiv.swap i j) i_1 then 1 else S (σ i_1) ((σ * Equiv.swap i j) i_1)
  · rw [Fintype.prod_eq_mul i j n (by intro k h; simp [h]),Fintype.prod_eq_mul i j n (by intro k h; /-> k : ι;  h : k ≠ i ∧ k ≠ j  ⊢ (if k = i ∨ k = j then M (σ k) ((σ * Equiv.swap i j) k) else if σ k = (σ * Equiv.swap i j) k then 1 else S (σ k) ((σ * Equiv.swap i j) k)) = 1 -/ simp [h,Equiv.swap_apply_def])]
    by_cases e:sp i=sp j
    --> e : sp i = sp j  ⊢ (long)
    · simp [s,e,sgw sp σ n e]; /-> ⊢ sg sp σ ^ 2 * (M (σ i) (σ i) * M (σ j) (σ j) - M (σ i) (σ j) * M (σ j) (σ i)) = sg sp σ * sg sp σ * (M (σ i) (σ i) * M (σ j) (σ j)) + -(sg sp σ * sg sp σ * (M (σ i) (σ j) * M (σ j) (σ i))) -/ ring
    --> e : ¬sp i = sp j  ⊢ (long)
    · have : sg sp (σ*Equiv.swap i j)=0 := if_neg fun h=>e (by simpa [s] using h j)
      simp [s,e,this,sq]
  --> ⊢ ∀ (x : Equiv.Perm ι), x ≠ σ ∧ x ≠ σ * Equiv.swap i j → (sg sp σ * sg sp x * ∏ i_1, if i_1 = i ∨ i_1 = j then M (σ i_1) (x i_1) else if σ i_1 = x i_1 then 1 else S (σ i_1) (x i_1)) = 0
  intro τ m
  --> τ : Equiv.Perm ι;  m : τ ≠ σ ∧ τ ≠ σ * Equiv.swap i j
  --> ⊢ (sg sp σ * sg sp τ * ∏ i_1, if i_1 = i ∨ i_1 = j then M (σ i_1) (τ i_1) else if σ i_1 = τ i_1 then 1 else S (σ i_1) (τ i_1)) = 0
  have : ∃k,k≠i∧k≠j∧σ k≠τ k := by
    by_contra! c
    --> c : ∀ (k : ι), k ≠ i → k ≠ j → σ k = τ k  ⊢ False
    exact (two σ τ i j c).elim m.1 m.2
  obtain ⟨k,a,b,c⟩ := this
  --> k : ι;  a : k ≠ i;  b : k ≠ j;  c : σ k ≠ τ k
  exact kill sp k fun e=>by simp [a,b,c,ho.2 _ _ c e]
omit ho
lemma re1 (m:ι→ℝ) : ∑i,∑σ,sg sp σ^2*m (σ i)=NN sp*∑i,m i := by
  rw [sum_comm]; /-> ⊢ ∑ y, ∑ x, sg sp y ^ 2 * m (y x) = NN sp * ∑ i, m i -/ simp only [←mul_sum,Equiv.sum_comp,NN,sum_mul]
lemma re2 (m:ι→ι→ℝ) : ∑i,∑j,∑σ,sg sp σ^2*m (σ i) (σ j)=NN sp*∑i,∑j,m i j := by
  rw [←re1]; refine sum_congr rfl fun i _=>?_
  --> i : ι;  x✝ : i ∈ univ  ⊢ ∑ j, ∑ σ, sg sp σ ^ 2 * m (σ i) (σ j) = ∑ σ, sg sp σ ^ 2 * ∑ j, m (σ i) j
  rw [sum_comm]; /-> ⊢ ∑ y, ∑ x, sg sp y ^ 2 * m (y i) (y x) = ∑ σ, sg sp σ ^ 2 * ∑ j, m (σ i) j -/ simp only [←mul_sum,Equiv.sum_comp]
lemma dS (h:∀a,ContDiff ℝ (⊤:ℕ∞) (f a)) : ContDiff ℝ (⊤:ℕ∞) (Det sp fun _=>f) :=
  ContDiff.sum fun σ _=>contDiff_const.mul (contDiff_prod fun i _=>(h _).comp (by fun_prop))
lemma dD {u:ι→Space→ℝ} {v} (h:∀a y,HasLineDerivAt ℝ (f a) (u a y) y v) (i x) : HasLineDerivAt ℝ (Det sp fun _=>f) (Det sp (fun k=>if k=i then u else f) x) x (Pi.single i v) := by
  refine HasDerivAt.fun_sum fun σ _=>HasDerivAt.const_mul _ ?_
  --> σ : Equiv.Perm ι;  x✝ : σ ∈ univ
  --> ⊢ HasDerivAt (fun t => ∏ i_1, (fun x => f) i_1 (σ i_1) ((x + t • Pi.single i v) i_1)) (∏ i_1, (fun k => if k = i then u else f) i_1 (σ i_1) (x i_1)) 0
  convert! HasDerivAt.mul_const (h (σ i) (x i)) (∏k∈univ.erase i,f (σ k) (x k)) using 1
  --> ⊢ … = fun y => f (σ i) (x i + y • v) * ∏ k ∈ univ.erase i, f (σ k) (x k)
  · ext t; rw [←mul_prod_erase _ _ (mem_univ i)]
    --> t : ℝ
    --> ⊢ (fun x => f) i (σ i) ((x + t • Pi.single i v) i) * ∏ x_1 ∈ univ.erase i, (fun x => f) x_1 (σ x_1) ((x + t • Pi.single i v) x_1) = f (σ i) (x i + t • v) * ∏ k ∈ univ.erase i, f (σ k) (x k)
    exact congrArg₂ _ (by simp) (prod_congr rfl fun k m=>by simp [ne_of_mem_erase m])
  --> ⊢ ∏ i_1, … = u (σ i) (x i) * ∏ k ∈ univ.erase i, f (σ k) (x k)
  · rw [←mul_prod_erase _ _ (mem_univ i)]
    --> ⊢ (fun k => if k = i then u else f) i (σ i) (x i) * ∏ x_1 ∈ univ.erase i, (fun k => if k = i then u else f) x_1 (σ x_1) (x x_1) = …
    exact congrArg₂ _ (by simp) (prod_congr rfl fun k m=>by simp [ne_of_mem_erase m])
lemma one (ho:ON sp f S) (u:ι→Space→ℝ) (w:Space→ℝ) {M:ι→ι→ℝ} (h:∀a b,I (fun y=>w y*(u a y*u b y)) (M a b)) :
    ∃v:ι→ℝ,(∀i,I (fun x:ι→Space=>w (x i)*Det sp (fun k=>if k=i then u else f) x^2) (v i)) ∧ ∑i,v i=NN sp*∑i,M i i := ⟨_,d1I sp ho u w h,re1 sp fun i=>M i i⟩
lemma nrm (ho:ON sp f S) (i:ι) : I (fun x=>Det sp (fun _=>f) x^2) (NN sp) := by
  simpa [NN] using d1I sp ho f (fun _=>1) (fun a b=>(ho.1 a b).mul 1) i
lemma pair (ho:ON sp f S) (w:Space→ℝ) {M:ι→ι→ℝ} (h:∀a b,I (fun y=>w y*(f a y*f b y)) (M a b)) :
    I (fun x:ι→Space=>∑i,∑j,if i=j then 0 else w (x i)*w (x j)*Det sp (fun _=>f) x^2) (NN sp*∑a,∑b,(M a a*M b b-if sp a=sp b then M a b*M b a else 0)) := by
  rw [←re2]; refine I.sum _ fun i _=>I.sum _ fun j _=>?_
  --> i : ι;  x✝¹ : i ∈ univ;  j : ι;  x✝ : j ∈ univ
  --> ⊢ I (fun x => …) (∑ σ, sg sp σ ^ 2 * (M (σ i) (σ i) * M (σ j) (σ j) - if sp (σ i) = sp (σ j) then M (σ i) (σ j) * M (σ j) (σ i) else 0))
  by_cases e:i=j
  --> e : i = j
  · constructor <;> simp [e]
  --> e : ¬i = j
  · simpa only [if_neg e] using d2I sp ho w h e
end
def dg (a:ℝ) (A:Space) (k:Fin 3) (y:Space) := -2*a*((y k-A k)*g a A y)
lemma gd (a A k y) : HasLineDerivAt ℝ (g a A) (dg a A k y) y (EuclideanSpace.single k 1) := by
  have e (t:ℝ) : ‖y+t•EuclideanSpace.single k 1-A‖^2=‖y-A‖^2+t*(t+2*(y k-A k)) := by
    simp only [nsq,Fin.sum_univ_three]; /-> ⊢ ((y + t • EuclideanSpace.single k 1).ofLp 0 - A.ofLp 0) ^ 2 + ((y + t • EuclideanSpace.single k 1).ofLp 1 - A.ofLp 1) ^ 2 + ((y + t • EuclideanSpace.single k 1).ofLp 2 - A.ofLp 2) ^ 2 = (y.ofLp 0 - A.ofLp 0) ^ 2 + (y.ofLp 1 - A.ofLp 1) ^ 2 + (y.ofLp 2 - A.ofLp 2) ^ 2 + t * (t + 2 * (y.ofLp k - A.ofLp k)) -/ fin_cases k <;> simp <;> ring
  have t := hasDerivAt_id' (0:ℝ)
  --> t : HasDerivAt (fun x => x) 1 0
  simp only [HasLineDerivAt,g,e,dg]
  --> ⊢ HasDerivAt (fun t => rexp (-a * (‖y - A‖ ^ 2 + t * (t + 2 * (y.ofLp k - A.ofLp k))))) (-2 * a * ((y.ofLp k - A.ofLp k) * rexp (-a * ‖y - A‖ ^ 2))) 0
  exact (((t.fun_mul (t.add_const _)).const_add _).const_mul _).exp.congr_deriv (by simp; /-> ⊢ rexp (-(a * ‖y - A‖ ^ 2)) * (a * (2 * (y.ofLp k - A.ofLp k))) = 2 * a * ((y.ofLp k - A.ofLp k) * rexp (-(a * ‖y - A‖ ^ 2))) -/ ring)
lemma ip {a} (p:0<a) (A:Space) (k) (u v w:ℝ) : Integrable fun y:Space=>(u*(y k-A k)^2+v*(y k-A k)+w)*g a A y := by
  have i0 := (ig p A).i
  --> i0 : Integrable (g a A) volume
  have i2 : Integrable fun y:Space=>(y k-A k)^2*g a A y := by
    refine ((ig (half_pos p) A).i.const_mul (2/a)).mono' (by unfold g; fun_prop) (.of_forall fun y=>?_)
    --> y : Space  ⊢ ‖(y.ofLp k - A.ofLp k) ^ 2 * g a A y‖ ≤ 2 / a * g (a / 2) A y
    have l : (y k-A k)^2≤‖y-A‖^2 := by rw [nsq]; /-> ⊢ (y.ofLp k - A.ofLp k) ^ 2 ≤ ∑ k, (y.ofLp k - A.ofLp k) ^ 2 -/ exact single_le_sum (fun k _=>sq_nonneg (y k-A k)) (mem_univ k)
    have : (y k-A k)^2≤2/a*exp (a/2*‖y-A‖^2) := by rw [div_mul_eq_mul_div,le_div_iff₀ p]; /-> ⊢ (y.ofLp k - A.ofLp k) ^ 2 * a ≤ 2 * rexp (a / 2 * ‖y - A‖ ^ 2) -/ nlinarith [add_one_le_exp (a/2*‖y-A‖^2)]
    rw [norm_of_nonneg (by unfold g; /-> ⊢ 0 ≤ (y.ofLp k - A.ofLp k) ^ 2 * rexp (-a * ‖y - A‖ ^ 2) -/ positivity)]
    --> ⊢ (y.ofLp k - A.ofLp k) ^ 2 * g a A y ≤ 2 / a * g (a / 2) A y
    refine (mul_le_mul_of_nonneg_right this (gp ..).le).trans_eq ?_
    --> ⊢ 2 / a * rexp (a / 2 * ‖y - A‖ ^ 2) * g a A y = 2 / a * g (a / 2) A y
    rw [g,g,mul_assoc,←exp_add]; congr 2; /-> ⊢ a / 2 * ‖y - A‖ ^ 2 + -a * ‖y - A‖ ^ 2 = -(a / 2) * ‖y - A‖ ^ 2 -/ ring
  have i1 : Integrable fun y:Space=>(y k-A k)*g a A y := by
    refine (i2.add i0).mono' (by unfold g; fun_prop) (.of_forall fun y=>?_)
    --> y : Space
    --> ⊢ ‖(y.ofLp k - A.ofLp k) * g a A y‖ ≤ ((fun y => (y.ofLp k - A.ofLp k) ^ 2 * g a A y) + g a A) y
    have q := gp a A y
    --> q : 0 < g a A y
    have : |y k-A k|≤(y k-A k)^2+1 := by nlinarith [sq_abs (y k-A k),sq_nonneg (|y k-A k|-1)]
    simp [abs_of_pos q]; /-> ⊢ |y.ofLp k - A.ofLp k| * g a A y ≤ (y.ofLp k - A.ofLp k) ^ 2 * g a A y + g a A y -/ nlinarith
  exact (((i2.const_mul u).add (i1.const_mul v)).add (i0.const_mul w)).congr (.of_forall fun y=>by simp; /-> y : Space  ⊢ u * ((y.ofLp k - A.ofLp k) ^ 2 * g a A y) + v * ((y.ofLp k - A.ofLp k) * g a A y) + w * g a A y = … -/ ring)
lemma mom {a} (p:0<a) (A:Space) (k) (c:ℝ) : I (fun y:Space=>(y k+c)*dg a A k y) (-zz a) := by
  have j : Integrable fun y:Space=>(y k+c)*dg a A k y := (ip p A k (-2*a) (-2*a*(A k+c)) 0).congr (.of_forall fun y=>by simp only [dg]; /-> y : Space  ⊢ (-2 * a * (y.ofLp k - A.ofLp k) ^ 2 + -2 * a * (A.ofLp k + c) * (y.ofLp k - A.ofLp k) + 0) * g a A y = (y.ofLp k + c) * (-2 * a * ((y.ofLp k - A.ofLp k) * g a A y)) -/ ring)
  have e := integral_bilinear_hasLineDerivAt_right_eq_neg_left_of_integrable (B:=ContinuousLinearMap.mul ℝ ℝ) (f:=fun y:Space=>y k+c) (f':=fun _=>1) (g:=g a A) (g':=dg a A k) (v:=EuclideanSpace.single k 1) ((ig p A).i.const_mul 1) j ((ip p A k 0 1 (A k+c)).congr (.of_forall fun y=>by simp only [ContinuousLinearMap.mul_apply']; ring)) (fun y _=>by simpa [HasLineDerivAt] using (hasDerivAt_id' (0:ℝ)).const_add (y k)) (fun y _=>gd a A k y)
  --> e : ∫ (x : Space), ((ContinuousLinearMap.mul ℝ ℝ) (x.ofLp k + c)) (dg a A k x) ∂volume = -∫ (x : Space), ((ContinuousLinearMap.mul ℝ ℝ) 1) (g a A x) ∂volume
  exact ⟨j,by simpa only [ContinuousLinearMap.mul_apply',one_mul,(ig p A).e] using e⟩
def Ce (p:ℕ) : Space := WithLp.toLp 2 fun k=>ce p k
def PP (p q:ℕ) := mid (ex p) (ex q) (Ce p) (Ce q)
lemma PPk (p q k) : PP p q k=pp p q k := by simp [PP,mid,pp,Ce]; /-> ⊢ (ex p + ex q)⁻¹ * (ex p * ce p ↑k) + (ex p + ex q)⁻¹ * (ex q * ce q ↑k) = (ex p * ce p ↑k + ex q * ce q ↑k) / (ex p + ex q) -/ ring
def bas (p:ℕ) := g (ex p) (Ce p)
lemma xp (F:Facts) {p} (h:p<90) : 0<ex p := F.2.2.2.2.2.1 p h
lemma bm (F:Facts) {p q} (a:p<90) (b:q<90) (y) : bas p y*bas q y=kk p q*g (ex p+ex q) (PP p q) y := by
  rw [bas,bas,gm (xp F a) (xp F b)]; congr 1
  --> ⊢ g (hm (ex p) (ex q)) (Ce p) (Ce q) = kk p q
  simp only [g,kk,d2,nsq,Ce,sum_range]
lemma iS (F:Facts) {p q} (a:p<90) (b:q<90) : I (fun y=>bas p y*bas q y) (ss p q) := ((ig (add_pos (xp F a) (xp F b)) _).mul _).c (bm F a b) rfl
def mm (t:ℝ) (z:Space) (p q:ℕ) := kk p q*zz (ex p+ex q+t)*g (hm (ex p+ex q) t) (PP p q) z
lemma iM (F:Facts) {p q t} (a:p<90) (b:q<90) (h:0<t) (z) : I (fun y=>g t z y*(bas p y*bas q y)) (mm t z p q) :=
  ((ig2 (add_pos (xp F a) (xp F b)) h (PP p q) z).mul (kk p q)).c (fun y=>by rw [bm F a b]; ring) (mul_assoc ..)
lemma iT (F:Facts) {p q} (a:p<90) (b:q<90) (k:Fin 3) : I (fun y=>dg (ex p) (Ce p) k y*dg (ex q) (Ce q) k y) (tt p q k) := by
  have e := add_pos (xp F a) (xp F b)
  --> e : 0 < ex p + ex q
  refine ((((mom e (PP p q) k (pp p q k-ce p k-ce q k)).mul (-1/(2*(ex p+ex q)))).add ((ig e (PP p q)).mul ((pp p q k-ce p k)*(pp p q k-ce q k)))).mul (4*ex p*ex q*kk p q)).c (fun y=>?_) (by unfold tt ss; /-> ⊢ 4 * ex p * ex q * (kk p q * zz (ex p + ex q)) * (1 / (2 * (ex p + ex q)) + (pp p q ↑k - ce p ↑k) * (pp p q ↑k - ce q ↑k)) = 4 * ex p * ex q * kk p q * (-1 / (2 * (ex p + ex q)) * -zz (ex p + ex q) + (pp p q ↑k - ce p ↑k) * (pp p q ↑k - ce q ↑k) * zz (ex p + ex q)) -/ ring)
  --> y : Space
  --> ⊢ … = 4 * ex p * ex q * kk p q * (-1 / (2 * (ex p + ex q)) * ((y.ofLp k + (pp p q ↑k - ce p ↑k - ce q ↑k)) * dg (ex p + ex q) (PP p q) k y) + (pp p q ↑k - ce p ↑k) * (pp p q ↑k - ce q ↑k) * g (ex p + ex q) (PP p q) y)
  trans 4*ex p*ex q*(y k-ce p k)*(y k-ce q k)*(bas p y*bas q y)
  --> ⊢ … = 4 * ex p * ex q * (y.ofLp k - ce p ↑k) * (y.ofLp k - ce q ↑k) * (bas p y * bas q y)
  · simp only [dg,bas,Ce]; /-> ⊢ -2 * ex p * ((y.ofLp k - ce p ↑k) * g (ex p) (WithLp.toLp 2 fun k => ce p ↑k) y) * (-2 * ex q * ((y.ofLp k - ce q ↑k) * g (ex q) (WithLp.toLp 2 fun k => ce q ↑k) y)) = … * (g (ex p) (WithLp.toLp 2 fun k => ce p ↑k) y * g (ex q) (WithLp.toLp 2 fun k => ce q ↑k) y) -/ ring
  --> ⊢ 4 * ex p * ex q * (y.ofLp k - ce p ↑k) * (y.ofLp k - ce q ↑k) * (bas p y * bas q y) = …
  rw [bm F a b,dg,PPk]; field_simp; /-> ⊢ ex p * ex q * (y.ofLp k - ce p ↑k) * (y.ofLp k - ce q ↑k) * kk p q * g (ex p + ex q) (PP p q) y = ex p * ex q * kk p q * g (ex p + ex q) (PP p q) y * (… * (y.ofLp k - pp p q ↑k) + …) -/ ring
def lin (n:ℕ) (f:ℕ→Space→ℝ) (c:ℕ→ℝ) (y:Space) := ∑p∈range n,c p*f p y
def bf (n:ℕ) (M:ℕ→ℕ→ℝ) (u v:ℕ→ℝ) := ∑p∈range n,∑q∈range n,u p*v q*M p q
lemma iL {n} {f:ℕ→Space→ℝ} {w:Space→ℝ} {M:ℕ→ℕ→ℝ} (h:∀p<n,∀q<n,I (fun y=>w y*(f p y*f q y)) (M p q)) (u v) : I (fun y=>w y*(lin n f u y*lin n f v y)) (bf n M u v) :=
  (I.r n fun p a=>I.r n fun q b=>(h p a q b).mul (u p*v q)).c (fun y=>by rw [lin,lin,sum_mul_sum]; simp only [mul_sum]; sring) rfl
lemma iL1 {n} {f:ℕ→Space→ℝ} {M:ℕ→ℕ→ℝ} (h:∀p<n,∀q<n,I (fun y=>f p y*f q y) (M p q)) (u v) : I (fun y=>lin n f u y*lin n f v y) (bf n M u v) := by
  simpa using iL (n:=n) (f:=f) (M:=M) (w:=fun _=>1) (by simpa using h) u v
def o1 (a:ℕ) := lin 22 (fun b=>lin 90 bas (bb b)) (ww a)
lemma iG (F:Facts) (a b) : I (fun y=>lin 90 bas (bb a) y*lin 90 bas (bb b) y) (gg a b) := iL1 (fun _ a _ b=>iS F a b) _ _
lemma iO (F:Facts) (a b) : I (fun y=>o1 a y*o1 b y) (bf 22 gg (ww a) (ww b)) := iL1 (fun a _ b _=>iG F a b) _ _
lemma np (F:Facts) : ∀a<22,0<nn a := F.2.2.2.2.2.2.2.2.2.2.2.2.1
lemma bsy (F:Facts) (a b) : bf 22 gg (ww a) (ww b)=bf 22 gg (ww b) (ww a) := by rw [←(iO F a b).e,←(iO F b a).e]; /-> ⊢ ∫ (x : Space), o1 a x * o1 b x = ∫ (x : Space), o1 b x * o1 a x -/ simp only [mul_comm]
lemma orth (F:Facts) (a) : a<22→∀b<a,bf 22 gg (ww a) (ww b)=0 := by
  induction a using Nat.strong_induction_on with | _ a H => ?_
  --> H : ∀ m < a, m < 22 → ∀ b < m, bf 22 gg (ww m) (ww b) = 0
  intro m b l
  --> m : a < 22;  b : ℕ;  l : b < a
  let e (p:ℕ) : ℝ := if p=a then 1 else 0
  have E : ww a=e-∑c∈range 22,(if c<a then bf 22 gg e (ww c)/nn c else 0)•ww c := by
    ext p; rw [ww]; simp only [Pi.sub_apply,Finset.sum_apply,Pi.smul_apply,smul_eq_mul]
    --> p : ℕ
    --> ⊢ (↑(if p = a then 1 else 0) - ∑ b ∈ range 22, if b < a then ((∑ p ∈ range 22, ∑ q ∈ range 22, ↑(if p = a then 1 else 0) * ww b q * gg p q) / ∑ p ∈ range 22, ∑ q ∈ range 22, ww b p * ww b q * gg p q) * ww b p else 0) = e p - ∑ x ∈ range 22, (if x < a then bf 22 gg e (ww x) / nn x else 0) * ww x p
    refine congrArg₂ _ (by simp [e]) (sum_congr rfl fun c _=>?_)
    --> c : ℕ;  x✝ : c ∈ range 22
    --> ⊢ (if c < a then ((∑ p ∈ range 22, ∑ q ∈ range 22, ↑(if p = a then 1 else 0) * ww c q * gg p q) / ∑ p ∈ range 22, ∑ q ∈ range 22, ww c p * ww c q * gg p q) * ww c p else 0) = (if c < a then bf 22 gg e (ww c) / nn c else 0) * ww c p
    by_cases h:c<a <;> simp only [h,if_true,if_false,dite_true,dite_false,zero_mul,bf,nn,e,Nat.cast_ite,Nat.cast_one,Nat.cast_zero]
  let L : (ℕ→ℝ)→ₗ[ℝ]ℝ := ⟨⟨fun u=>bf 22 gg u (ww b),by simp [bf,add_mul,sum_add_distrib]⟩,by simp [bf,mul_sum,mul_assoc]⟩
  show L (ww a)=0
  rw [E,map_sub,map_sum,sum_eq_single_of_mem b (mem_range.2 (by omega))]
  --> ⊢ L e - L ((if b < a then bf 22 gg e (ww b) / nn b else 0) • ww b) = 0
  · rw [map_smul,if_pos l]; show L e-L e/nn b*nn b=0
    rw [div_mul_cancel₀ _ (np F b (by omega)).ne',sub_self]
  --> ⊢ ∀ b_1 ∈ range 22, b_1 ≠ b → L ((if b_1 < a then bf 22 gg e (ww b_1) / nn b_1 else 0) • ww b_1) = 0
  intro c _ n
  --> c : ℕ;  a✝ : c ∈ range 22;  n : c ≠ b
  --> ⊢ L ((if c < a then bf 22 gg e (ww c) / nn c else 0) • ww c) = 0
  rw [map_smul]; split_ifs with k
  --> k : c < a  ⊢ (bf 22 gg e (ww c) / nn c) • L (ww c) = 0
  · have : L (ww c)=0 := by
      rcases lt_or_gt_of_ne n with h|h
      --> h : c < b
      · exact (bsy F c b).trans (H b l (by omega) c h)
      --> h : b < c
      · exact H c k (by omega) b h
    simp [this]
  --> k : ¬c < a  ⊢ 0 • L (ww c) = 0
  · simp
def orb (a:ℕ) := lin 90 bas (cc a)
lemma onr (F:Facts) {a b} (m:a<22) (n:b<22) : I (fun y=>orb a y*orb b y) (if a=b then 1 else 0) := by
  have e a y : orb a y=(√(nn a))⁻¹*o1 a y := by
    simp only [orb,o1,lin,cc,sum_div,sum_mul,mul_sum]; rw [sum_comm]; /-> ⊢ ∑ y_1 ∈ range 22, ∑ x ∈ range 90, ww a y_1 * bb y_1 x / √(nn a) * bas x y = ∑ x ∈ range 22, ∑ i ∈ range 90, (√(nn a))⁻¹ * (ww a x * (bb x i * bas i y)) -/ sring
  refine ((iO F a b).mul ((√(nn a))⁻¹*(√(nn b))⁻¹)).c (fun y=>by rw [e,e]; ring) ?_
  --> ⊢ (if a = b then 1 else 0) = (√(nn a))⁻¹ * (√(nn b))⁻¹ * bf 22 gg (ww a) (ww b)
  rcases lt_trichotomy a b with h|rfl|h
  --> h : a < b
  · simp [h.ne,bsy F a b,orth F b n a h]
  --> n : a < 22  ⊢ (if a = a then 1 else 0) = (√(nn a))⁻¹ * (√(nn a))⁻¹ * bf 22 gg (ww a) (ww a)
  · rw [if_pos rfl,←mul_inv,mul_self_sqrt (np F a m).le]; /-> ⊢ 1 = (nn a)⁻¹ * bf 22 gg (ww a) (ww a) -/ exact (inv_mul_cancel₀ (np F a m).ne').symm
  --> h : b < a
  · simp [h.ne',orth F a m b h]
def spin (a:Fin 44) : ℕ := a.val/22
def ob (a:Fin 44) := orb (a.val%22)
def Psi : X→ℝ := Det spin fun _=>ob
lemma obn (F:Facts) : ON spin ob fun a b=>if a.val%22=b.val%22 then 1 else 0 := by
  refine ⟨fun a b=>(onr F (Nat.mod_lt a.val (by norm_num)) (Nat.mod_lt b.val (by norm_num))).c (fun _=>rfl) ?_,fun a b n e=>if_neg (by unfold spin at e; /-> a b : Fin 44;  n : a ≠ b;  e : ↑a / 22 = ↑b / 22  ⊢ ¬↑a % 22 = ↑b % 22 -/ omega)⟩
  --> a b : Fin 44
  --> ⊢ (if a = b then 1 else (fun a b => if ↑a % 22 = ↑b % 22 then 1 else 0) a b) = if ↑a % 22 = ↑b % 22 then 1 else 0
  by_cases h:a=b <;> simp [h]
lemma s44 (f:ℕ→ℕ→ℝ) : ∑i:Fin 44,f (spin i) (i.val%22)=∑a∈range 22,(f 0 a+f 1 a) := by
  unfold spin
  rw [←sum_range (fun i=>f (i/22) (i%22)),sum_range_add _ 22 22,←sum_add_distrib]
  refine sum_congr rfl fun a m=>?_
  have m := mem_range.1 m
  simp [Nat.mod_eq_of_lt m,Nat.div_eq_of_lt m]
lemma tr1 (M) : ∑a∈range 22,bf 90 M (cc a) (cc a)=∑p∈range 90,∑q∈range 90,dm p q*M p q := by
  simp only [bf,dm,sum_mul,sum_comm (s:=range 22) (t:=range 90)]
lemma tr44 (M) : ∑i:Fin 44,bf 90 M (cc (i.val%22)) (cc (i.val%22))=2*∑p∈range 90,∑q∈range 90,dm p q*M p q := by
  rw [s44 fun _ a=>bf 90 M (cc a) (cc a),sum_add_distrib,tr1,two_mul]
lemma tr2 (M) : ∑a∈range 22,∑b∈range 22,bf 90 M (cc a) (cc b)*bf 90 M (cc b) (cc a)=∑p∈range 90,∑q∈range 90,∑r∈range 90,∑s∈range 90,M p q*M r s*(dm p s*dm q r) := by
  simp only [bf,dm,sum_mul]; simp only [mul_sum]; simp only [sum_comm (s:=range 22) (t:=range 90)]; /-> ⊢ ∑ x ∈ range 90, ∑ x_1 ∈ range 90, ∑ x_2 ∈ range 90, ∑ y ∈ range 90, ∑ x_3 ∈ range 22, ∑ x_4 ∈ range 22, cc x_3 x * cc x_4 x_1 * M x x_1 * (cc x_4 x_2 * cc x_3 y * M x_2 y) = ∑ x ∈ range 90, ∑ x_1 ∈ range 90, ∑ x_2 ∈ range 90, ∑ x_3 ∈ range 90, ∑ x_4 ∈ range 22, ∑ i ∈ range 22, M x x_1 * M x_2 x_3 * (cc x_4 x * cc x_4 x_3 * (cc i x_1 * cc i x_2)) -/ sring
lemma sp2 (M:ℕ→ℕ→ℝ) : ∑a:Fin 44,∑b:Fin 44,(M (a.val%22) (a.val%22)*M (b.val%22) (b.val%22)-if spin a=spin b then M (a.val%22) (b.val%22)*M (b.val%22) (a.val%22) else 0)=4*((∑a∈range 22,M a a)*∑a∈range 22,M a a)-2*∑a∈range 22,∑b∈range 22,M a b*M b a := by
  have e s a := s44 fun t b=>M a a*M b b-if s=t then M a b*M b a else 0
  --> e : ∀ (s a : ℕ), ∑ i, (M a a * M (↑i % 22) (↑i % 22) - if s = spin i then M a (↑i % 22) * M (↑i % 22) a else 0) = ∑ a_1 ∈ range 22, ((M a a * M a_1 a_1 - if s = 0 then M a a_1 * M a_1 a else 0) + (M a a * M a_1 a_1 - if s = 1 then M a a_1 * M a_1 a else 0))
  rw [s44 fun s a=>∑b:Fin 44,(M a a*M (b.val%22) (b.val%22)-if s=spin b then M a (b.val%22)*M (b.val%22) a else 0),sum_mul_sum]
  --> ⊢ ∑ a ∈ range 22, (∑ b, (M a a * M (↑b % 22) (↑b % 22) - if 0 = spin b then M a (↑b % 22) * M (↑b % 22) a else 0) + ∑ b, (M a a * M (↑b % 22) (↑b % 22) - if 1 = spin b then M a (↑b % 22) * M (↑b % 22) a else 0)) = 4 * ∑ i ∈ range 22, ∑ j ∈ range 22, M i i * M j j - …
  simp only [e,mul_sum,←sum_add_distrib,←sum_sub_distrib,if_true,zero_ne_one,one_ne_zero,if_false]; /-> ⊢ ∑ x ∈ range 22, ∑ x_1 ∈ range 22, (M x x * M x_1 x_1 - M x x_1 * M x_1 x + (M x x * M x_1 x_1 - 0) + (M x x * M x_1 x_1 - 0 + (M x x * M x_1 x_1 - M x x_1 * M x_1 x))) = ∑ x ∈ range 22, ∑ x_1 ∈ range 22, (4 * (M x x * M x_1 x_1) - 2 * (M x x_1 * M x_1 x)) -/ sring
lemma psm : ContDiff ℝ (⊤:ℕ∞) Psi := dS _ fun a=>by
  --> ⊢ ContDiff ℝ (↑⊤) (ob a)
  unfold ob orb lin bas g
  --> ⊢ ContDiff ℝ ↑⊤ fun y => ∑ p ∈ range 90, cc (↑a % 22) p * rexp (-ex p * ‖y - Ce p‖ ^ 2)
  exact ContDiff.sum fun p _=>contDiff_const.mul (contDiff_const.mul ((contDiff_id.sub contDiff_const).norm_sq ℝ)).exp
lemma pn (F:Facts) : I (fun x=>Psi x^2) (NN spin) := nrm spin (obn F) 0
def EE (t:ℕ) := ∑p∈range 90,∑q∈range 90,∑r∈range 90,∑s∈range 90,(4*dm p q*dm r s-2*dm p s*dm q r)*mc p q t*mc r s t*(zz (me p q t+me r s t)*g (hm (me p q t) (me r s t)) (PP p q) (PP r s))
lemma pee (F:Facts) {t} (m:t<25) : I (fun x:X=>(∑i,∑j∈Iio i,g (ha t) (x j) (x i))*Psi x^2) (NN spin*EE t/(2*zz (4*ha t))) := by
  have h := F.2.2.1 t m
  --> h : 0 < ha t
  have pc := psm.continuous
  --> pc : Continuous Psi
  have j : Integrable fun x:X=>(∑i,∑j∈Iio i,g (ha t) (x j) (x i))*Psi x^2 := by
    simp only [sum_mul]
    --> ⊢ Integrable (fun x => ∑ x_1, ∑ i < x_1, g (ha t) (x i) (x x_1) * Psi x ^ 2) volume
    exact integrable_finset_sum _ fun i _=>integrable_finset_sum _ fun j _=>(pn F).i.bdd_mul (Continuous.aestronglyMeasurable (by unfold g; fun_prop)) (.of_forall fun x=>g1 h _ _)
  let K (x:X) z := 2*Psi x^2*∑i,∑j∈Iio i,g (2*ha t) (x j) z*g (2*ha t) (x i) z
  have A x : I (K x) (2*zz (4*ha t)*((∑i,∑j∈Iio i,g (ha t) (x j) (x i))*Psi x^2)) := ((I.sum univ fun i _=>I.sum (Iio i) fun j _=>igg h (x j) (x i)).mul (2*Psi x^2)).c (fun _=>rfl) (by simp only [←mul_sum]; /-> x : X  ⊢ 2 * zz (4 * ha t) * (… * Psi x ^ 2) = 2 * Psi x ^ 2 * (zz (4 * ha t) * ∑ i, ∑ i_1 < i, g (ha t) (x i_1) (x i)) -/ ring)
  have k0 x z : ‖K x z‖=K x z := norm_of_nonneg (by simp only [K,g]; /-> x : X;  z : Space  ⊢ 0 ≤ 2 * Psi x ^ 2 * ∑ i, ∑ j < i, rexp (-(2 * ha t) * ‖z - x j‖ ^ 2) * rexp (-(2 * ha t) * ‖z - x i‖ ^ 2) -/ positivity)
  have S := integral_integral_swap (μ:=volume) (ν:=volume) (f:=K) ((integrable_prod_iff (Continuous.aestronglyMeasurable (by simp only [K,g,Function.uncurry_def]; fun_prop))).2 ⟨.of_forall fun x=>(A x).i,by simp only [Function.uncurry_apply_pair,k0,fun x=>(A x).e]; /-> ⊢ Integrable (fun x => 2 * zz (4 * ha t) * ((∑ i, ∑ j < i, g (ha t) (x j) (x i)) * Psi x ^ 2)) volume -/ exact j.const_mul _⟩)
  --> S : ∫ (x : X) (y : Space), K x y = ∫ (y : Space) (x : X), K x y
  have mp {p q} (a:p<90) (b:q<90) : 0< me p q t := hp (add_pos (xp F a) (xp F b)) (tw h)
  have B : I (fun z=>∫x,K x z) (NN spin*EE t) := by
    refine ((I.r 90 fun p a=>I.r 90 fun q b=>I.r 90 fun r c=>I.r 90 fun s e=>(ig2 (mp a b) (mp c e) (PP p q) (PP r s)).mul ((4*dm p q*dm r s-2*dm p s*dm q r)*mc p q t*mc r s t)).mul (NN spin)).c (fun z=>?_) rfl
    --> z : Space
    --> ⊢ ∫ (x : X), K x z = NN spin * ∑ i ∈ range 90, ∑ i_1 ∈ range 90, ∑ i_2 ∈ range 90, ∑ i_3 ∈ range 90, (4 * dm i i_1 * dm i_2 i_3 - 2 * dm i i_3 * dm i_1 i_2) * mc i i_1 t * mc i_2 i_3 t * (g (me i i_1 t) (PP i i_1) z * g (me i_2 i_3 t) (PP i_2 i_3) z)
    have P := pair spin (obn F) (g (2*ha t) z) fun a b=>iL (fun _ a _ b=>iM F a b (tw h) z) (cc (a.val%22)) (cc (b.val%22))
    --> P : I (fun x => ∑ i, ∑ j, if i = j then 0 else g (2 * ha t) z (x i) * g (2 * ha t) z (x j) * Det spin (fun x => ob) x ^ 2) (NN spin * ∑ a, ∑ b, (bf 90 (mm (2 * ha t) z) (cc (↑a % 22)) (cc (↑a % 22)) * bf 90 (mm (2 * ha t) z) (cc (↑b % 22)) (cc (↑b % 22)) - if spin a = spin b then bf 90 (mm (2 * ha t) z) (cc (↑a % 22)) (cc (↑b % 22)) * bf 90 (mm (2 * ha t) z) (cc (↑b % 22)) (cc (↑a % 22)) else 0))
    refine (P.c (fun x=>?_) ?_).e
    --> x : Fin 44 → Space
    --> ⊢ K x z = ∑ i, ∑ j, if i = j then 0 else g (2 * ha t) z (x i) * g (2 * ha t) z (x j) * Det spin (fun x => ob) x ^ 2
    · rw [half _ fun i j=>if_congr eq_comm rfl (by ring)]
      --> ⊢ K x z = (2 * ∑ i, ∑ j < i, …) + ∑ i, if i = i then 0 else g (2 * ha t) z (x i) * g (2 * ha t) z (x i) * Det spin (fun x => ob) x ^ 2
      simp only [if_true,sum_const_zero,add_zero,K,mul_sum]
      --> ⊢ ∑ x_1, ∑ i < x_1, 2 * Psi x ^ 2 * (g (2 * ha t) (x i) z * g (2 * ha t) (x x_1) z) = ∑ x_1, ∑ i < x_1, 2 * if x_1 = i then 0 else g (2 * ha t) z (x x_1) * g (2 * ha t) z (x i) * Det spin (fun x => ob) x ^ 2
      refine sum_congr rfl fun i _=>sum_congr rfl fun j m=>?_
      --> i : Fin 44;  x✝ : i ∈ univ;  j : Fin 44;  m : j ∈ Iio i
      --> ⊢ 2 * Psi x ^ 2 * (g (2 * ha t) (x j) z * g (2 * ha t) (x i) z) = 2 * if i = j then 0 else g (2 * ha t) z (x i) * g (2 * ha t) z (x j) * Det spin (fun x => ob) x ^ 2
      rw [if_neg (mem_Iio.1 m).ne',gs _ z,gs _ z,Psi]; /-> ⊢ 2 * Det spin (fun x => ob) x ^ 2 * … = 2 * (g (2 * ha t) (x i) z * g (2 * ha t) (x j) z * Det spin (fun x => ob) x ^ 2) -/ ring
    --> ⊢ … = NN spin * ∑ a, ∑ b, (bf 90 (mm (2 * ha t) z) (cc (↑a % 22)) (cc (↑a % 22)) * bf 90 (mm (2 * ha t) z) (cc (↑b % 22)) (cc (↑b % 22)) - if spin a = spin b then bf 90 (mm (2 * ha t) z) (cc (↑a % 22)) (cc (↑b % 22)) * bf 90 (mm (2 * ha t) z) (cc (↑b % 22)) (cc (↑a % 22)) else 0)
    · rw [sp2 fun a b=>bf 90 (mm (2*ha t) z) (cc a) (cc b),tr1,tr2]
      --> ⊢ … = NN spin * (4 * ((∑ p ∈ range 90, ∑ q ∈ range 90, dm p q * mm (2 * ha t) z p q) * ∑ p ∈ range 90, ∑ q ∈ range 90, dm p q * mm (2 * ha t) z p q) - 2 * ∑ p ∈ range 90, ∑ q ∈ range 90, ∑ r ∈ range 90, ∑ s ∈ range 90, mm (2 * ha t) z p q * mm (2 * ha t) z r s * (dm p s * dm q r))
      refine congrArg (NN spin*·) ?_
      simp only [sum_mul]; simp only [mul_sum,←sum_sub_distrib,mm,mc,me]; sring
  simp only [B.e,fun x=>(A x).e,integral_const_mul] at S
  --> S : 2 * zz (4 * ha t) * ∫ (a : X), (∑ i, ∑ j < i, g (ha t) (a j) (a i)) * Psi a ^ 2 = NN spin * EE t
  exact ⟨j,by rw [←S,mul_div_cancel_left₀ _ (tw (zp (by positivity))).ne']⟩
lemma pen (F:Facts) (a) {t} (m:t<25) : I (fun x:X=>∑i,g (ha t) (R a) (x i)*Psi x^2) (NN spin*e1 a t) := by
  obtain ⟨v,p,q⟩ := one spin (obn F) ob (g (ha t) (R a)) fun i j=>iL (fun _ c _ b=>iM F c b (F.2.2.1 t m) (R a)) (cc (i.val%22)) (cc (j.val%22))
  --> v : Fin 44 → ℝ
  --> p : ∀ (i : Fin 44), I (fun x => g (ha t) (R a) (x i) * Det spin (fun k => if k = i then ob else ob) x ^ 2) (v i)
  --> q : ∑ i, v i = NN spin * ∑ i, bf 90 (mm (ha t) (R a)) (cc (↑i % 22)) (cc (↑i % 22))
  refine (I.sum univ fun i _=>p i).c (fun x=>by simp only [ite_self,Psi]) ?_
  --> ⊢ NN spin * e1 a t = ∑ i, v i
  rw [q,tr44]; simp only [e1,mm,g,nsq,PPk,Fin.sum_univ_three]; rfl
lemma pk (F:Facts) (k:Fin 3) : (∀i,Integrable fun x=>d Psi i k x^2) ∧ ∑i,∫x,d Psi i k x^2=NN spin*(2*ek k) := by
  let u (a:Fin 44) := lin 90 (fun p=>dg (ex p) (Ce p) k) (cc (a.val%22))
  obtain ⟨v,p,q⟩ := one spin (obn F) u (fun _=>1) fun i j=>(iL1 (fun _ a _ b=>iT F a b k) (cc (i.val%22)) (cc (j.val%22))).mul 1
  --> v : Fin 44 → ℝ
  --> p : ∀ (i : Fin 44), I (fun x => 1 * Det spin (fun k => if k = i then u else ob) x ^ 2) (v i)
  --> q : ∑ i, v i = NN spin * ∑ i, 1 * bf 90 (fun x x_1 => tt x x_1 ↑k) (cc (↑i % 22)) (cc (↑i % 22))
  have e i x : d Psi i k x=Det spin (fun k=>if k=i then u else ob) x := ((psm.differentiable (by simp) x).hasFDerivAt.hasLineDerivAt (ev i k)).unique (dD spin (f:=ob) (u:=u) (v:=EuclideanSpace.single k 1) (fun a y=>by simp only [HasLineDerivAt,ob,orb,u,lin,bas]; exact HasDerivAt.fun_sum fun p _=>HasDerivAt.const_mul _ (gd _ _ k y)) i x)
  simp only [one_mul,←e,tr44] at p q
  --> p : ∀ (i : Fin 44), I (fun x => d Psi i k x ^ 2) (v i)
  --> q : ∑ i, v i = NN spin * (2 * ∑ p ∈ range 90, ∑ q ∈ range 90, dm p q * tt p q ↑k)
  exact ⟨fun i=>(p i).i,(sum_congr rfl fun i _=>(p i).e).trans q⟩
lemma ets (p q r s:ℕ) : et (max p q) (min p q) (max r s) (min r s)=eri p q r s (∑k∈range 3,(pp r s k-pp p q k)^2) := by
  have A p q k : pp p q k=pp q p k := by unfold pp; /-> ⊢ (ex p * ce p k + ex q * ce q k) / (ex p + ex q) = (ex q * ce q k + ex p * ce p k) / (ex q + ex p) -/ ring
  have B p q t : me p q t=me q p t := by unfold me; /-> ⊢ hm (ex p + ex q) (2 * ha t) = hm (ex q + ex p) (2 * ha t) -/ rw [add_comm]
  have C p q t : mc p q t=mc q p t := by
    have : d2 p q=d2 q p := by unfold d2; /-> ⊢ ∑ k ∈ range 3, (ce q k - ce p k) ^ 2 = ∑ k ∈ range 3, (ce p k - ce q k) ^ 2 -/ sring
    simp only [mc,kk,hm,this,add_comm (ex p) (ex q),mul_comm (ex p) (ex q)]
  rw [et,if_pos ⟨min_le_max,min_le_max⟩]
  --> ⊢ eri (max p q) (min p q) (max r s) (min r s) (∑ k ∈ range 3, (pp (max r s) (min r s) k - pp (max p q) (min p q) k) ^ 2) = …
  rcases le_total p q with h|h <;> rcases le_total r s with k|k <;> simp only [max_eq_left,max_eq_right,min_eq_left,min_eq_right,h,k,eri,A q p,A s r,B q p,B s r,C q p,C s r]
lemma ppot (F:Facts) : I (fun x=>Pot (GS 25 hc ha) (GS 25 oc ha) x*Psi x^2) (enn*NN spin+(NN spin*e2-NN spin*∑a∈range 13,∑t∈range 25,ch a*oc t*e1 a t)) := by
  have A : I (fun x:X=>(∑i,∑j∈Iio i,GS 25 hc ha ‖x i-x j‖)*Psi x^2) (NN spin*e2) := (I.r 25 fun t m=>(pee F m).mul (hc t)).c (fun x=>by simp only [GS,g,sum_mul,mul_sum,sum_comm (t:=range 25)]; sring) (by
    --> ⊢ NN spin * e2 = ∑ i ∈ range 25, hc i * (NN spin * EE i / (2 * zz (4 * ha i)))
    simp only [e2,ets,EE,eri,hz,g,nsq,PPk,sum_range (n:=3)]
    generalize NN spin=N
    --> N : ℝ  ⊢ (long)
    simp only [mul_sum,sum_div,sum_comm (s:=range 90) (t:=range 25)]; sring)
  have B : I (fun x:X=>(∑i,∑a∈range 13,ch a*GS 25 oc ha ‖x i-R a‖)*Psi x^2) (NN spin*∑a∈range 13,∑t∈range 25,ch a*oc t*e1 a t) := (I.r 13 fun a _=>I.r 25 fun t m=>(pen F a m).mul (ch a*oc t)).c (fun x=>by simp only [GS,g,sum_mul,mul_sum,sum_comm (s:=(univ:Finset (Fin 44)))]; sring) (by simp only [mul_sum]; /-> ⊢ ∑ x ∈ range 13, ∑ i ∈ range 25, NN spin * (ch x * oc i * e1 x i) = ∑ i ∈ range 13, ∑ i_1 ∈ range 25, ch i * oc i_1 * (NN spin * e1 i i_1) -/ sring)
  exact (((pn F).mul enn).add (A.sub B)).c (fun x=>by simp only [Pot,sum_sub_distrib]; ring) rfl
lemma both (F:Facts) {l u:ℝ} (L:l≤enn-cst-44*(ka+∑a∈range 13,ta a)-0.004) (U:1.0008*(∑k∈range 3,ek k)+e2-(∑a∈range 13,∑t∈range 25,ch a*oc t*e1 a t)+enn+0.004<u) : Claim l ∧ ¬Claim u := by
  have lb : l∈lowerBounds (Sys.energy '' {ψ|Sys.IsState ψ}) := by rintro _ ⟨ψ,s,rfl⟩; /-> ψ : (Fin 44 → Space) → ℝ;  s : ψ ∈ {ψ | Sys.IsState ψ}  ⊢ l ≤ Sys.energy ψ -/ exact L.trans (lower F s)
  have : ∃ψ,Sys.IsState ψ ∧ Sys.energy ψ<u := by
    by_contra! H
    --> H : ∀ (ψ : (Fin 44 → Space) → ℝ), Sys.IsState ψ → u ≤ Sys.energy ψ  ⊢ False
    have C := cut psm (fun i j n e x=>anti spin ob n (by unfold spin; omega) x) (pn F).i (fun i k=>(pk F k).1 i) (ppot F).i (u-0.004) 0.5004 (fun φ n p o=>by
      --> φ : X → ℝ;  n : Nice φ;  p : Pauli 22 φ;  o : ∫ (x : X), φ x ^ 2 = 1
      --> ⊢ u - 4e-3 ≤ 0.5004 * ∑ i, T φ i + ∫ (x : X), Pot (GS 25 hc ha) (GS 25 oc ha) x * φ x ^ 2
      linarith [H φ ⟨n.s,n.c,p,o⟩,(sandwich n o (isLo F F.2.2.1 F.2.2.2.2.2.2.2.2.1) (isUp F)).2]) (by rw [(pn F).e]; /-> ⊢ 0 < NN spin -/ exact NNp _)
    --> C : (u - 4e-3) * ∫ (x : X), Psi x ^ 2 ≤ 0.5004 * ∑ i, T Psi i + ∫ (x : X), Pot (GS 25 hc ha) (GS 25 oc ha) x * Psi x ^ 2
    rw [(pn F).e,(ppot F).e] at C
    --> C : (u - 4e-3) * NN spin ≤ 0.5004 * ∑ i, T Psi i + (enn * NN spin + (NN spin * e2 - NN spin * ∑ a ∈ range 13, ∑ t ∈ range 25, ch a * oc t * e1 a t))
    unfold T at C
    --> C : (u - 4e-3) * NN spin ≤ (0.5004 * ∑ i, ∑ k, ∫ (x : X), d Psi i k x ^ 2) + …
    rw [sum_comm] at C
    --> C : (u - 4e-3) * NN spin ≤ (0.5004 * ∑ y, ∑ x, ∫ (x_1 : X), d Psi x y x_1 ^ 2) + …
    simp only [fun k=>(pk F k).2,←mul_sum] at C
    --> C : (u - 4e-3) * NN spin ≤ 0.5004 * (NN spin * (2 * ∑ i, ek ↑i)) + …
    rw [sum_range (n:=3)] at U
    --> U : 1.0008 * ∑ i, ek ↑i + e2 - ∑ a ∈ range 13, ∑ t ∈ range 25, ch a * oc t * e1 a t + enn + 4e-3 < u
    linarith [mul_lt_mul_of_pos_left U (NNp spin)]
  obtain ⟨ψ,s,e⟩ := this
  --> ψ : (Fin 44 → Space) → ℝ;  s : Sys.IsState ψ;  e : Sys.energy ψ < u
  exact ⟨le_csInf ⟨_,ψ,s,rfl⟩ lb,not_le.2 ((csInf_le ⟨l,lb⟩ ⟨ψ,s,rfl⟩).trans_lt e)⟩
theorem main : Facts → Claim (-556.076) ∧ ¬Claim (-216.82) :=
  fun F => both F (by linarith [F.2.2.2.2.2.2.2.2.2.2.2.1]) F.2.2.2.2.2.2.2.2.2.2.2.2.2.1
```
